# Be₂²⁺: second level: bounds proved in Lean

## Problem

I want rigorous lower and upper bounds on the second lowest energy level, in hartree, of Be₂²⁺ with its nuclei 2.8 bohr apart, among states with the symmetry ¹Σu⁺ (total spin 0, orbital angular momentum 0 about the axis, even under reflection in a plane that contains the axis, odd under inversion). Each multiplet counts as one level. The Hamiltonian is the nonrelativistic Coulomb one, with fixed point nuclei, and the energy includes their repulsion. The Lean file below gives their positions in bohr.

## Result

The exact value is between -40.9013 and -27.670399. The bounds differ by 32% of the size of the lower one.

## The claim in Lean 4

```lean
import Mathlib

open MeasureTheory

abbrev Space := EuclideanSpace ℝ (Fin 3)

/-- `N` quantum particles: their masses, their potential energy, and a condition on their wave function. -/
structure Particles (N : ℕ) where
  mass : Fin N → ℝ
  potential : (Fin N → Space) → ℝ
  Allowed : ((Fin N → Space) → ℝ) → Prop

def Particles.IsState {N : ℕ} (S : Particles N) (ψ : (Fin N → Space) → ℝ) : Prop :=
  ContDiff ℝ (⊤ : ℕ∞) ψ ∧ HasCompactSupport ψ ∧ S.Allowed ψ ∧ ∫ x, ψ x ^ 2 = 1

noncomputable def kinetic {N : ℕ} (mass : Fin N → ℝ) (ψ : (Fin N → Space) → ℝ)
    (x : Fin N → Space) : ℝ :=
  ∑ i, ∑ k, fderiv ℝ ψ x (Pi.single i (EuclideanSpace.single k 1)) ^ 2 / (2 * mass i)

noncomputable def Particles.energy {N : ℕ} (S : Particles N) (ψ : (Fin N → Space) → ℝ) : ℝ :=
  ∫ x, (kinetic S.mass ψ x + S.potential x * ψ x ^ 2)

noncomputable def Particles.groundEnergy {N : ℕ} (S : Particles N) : ℝ :=
  sInf (S.energy '' {ψ | S.IsState ψ})

/-- The Pauli principle for electrons, of which the first `up` have spin up and the rest spin down. -/
def Pauli {N : ℕ} (up : ℕ) (ψ : (Fin N → Space) → ℝ) : Prop :=
  ∀ i j : Fin N, i ≠ j → (i.val < up ↔ j.val < up) → ∀ x, ψ (x ∘ Equiv.swap i j) = -ψ x

/-- The Coulomb energy of electrons at `x`, among nuclei given as (charge, position). -/
noncomputable def coulomb {N : ℕ} (nuclei : List (ℝ × Space)) (x : Fin N → Space) : ℝ :=
  ∑ i, ((∑ j ∈ Finset.Iio i, 1 / ‖x i - x j‖) - (nuclei.map fun n => n.1 / ‖x i - n.2‖).sum)

/-- The Coulomb repulsion of the nuclei, with each pair counted once. -/
noncomputable def nuclearRepulsion : List (ℝ × Space) → ℝ
  | [] => 0
  | n :: rest => (rest.map fun m => n.1 * m.1 / ‖n.2 - m.2‖).sum + nuclearRepulsion rest

/-- `N` electrons, `up` of them with spin up, among fixed nuclei. -/
noncomputable def molecule (N up : ℕ) (nuclei : List (ℝ × Space)) : Particles N where
  mass _ := 1
  potential x := coulomb nuclei x + nuclearRepulsion nuclei
  Allowed := Pauli up

/-- The same particles, with a further condition on their wave function. -/
def Particles.restrict {N : ℕ} (S : Particles N) (P : ((Fin N → Space) → ℝ) → Prop) : Particles N :=
  { S with Allowed := fun ψ => S.Allowed ψ ∧ P ψ }

/-- The same particles, with `V` added to their potential energy. -/
def Particles.perturb {N : ℕ} (S : Particles N) (V : (Fin N → Space) → ℝ) : Particles N :=
  { S with potential := fun x => S.potential x + V x }

/-- The energy levels, by the min-max principle. They are counted from 0, with multiplicity. -/
noncomputable def Particles.level {N : ℕ} (S : Particles N) (k : ℕ) : ℝ :=
  sInf {E | ∃ ψ : Fin (k + 1) → (Fin N → Space) → ℝ, ∀ c : Fin (k + 1) → ℝ, ∑ a, c a ^ 2 = 1 →
    S.IsState (∑ a, c a • ψ a) ∧ S.energy (∑ a, c a • ψ a) ≤ E}

noncomputable def mean {N : ℕ} (f ψ : (Fin N → Space) → ℝ) : ℝ :=
  ∫ x, f x * ψ x ^ 2

/-- The value of `A` in the ground state, or its least value if there are several: the lower limit of
`A ψ` as the energy of `ψ` tends to the lowest. -/
noncomputable def Particles.groundValue {N : ℕ} (S : Particles N) (A : ((Fin N → Space) → ℝ) → ℝ) : ℝ :=
  sSup {a | ∃ ε > 0, ∀ ψ, S.IsState ψ → S.energy ψ ≤ S.groundEnergy + ε → a ≤ A ψ}

/-- Fock's condition that the spin can't be raised. With `Pauli up`, it makes the total spin exactly `up - N / 2`. -/
def PureSpin {N : ℕ} (up : ℕ) (ψ : (Fin N → Space) → ℝ) : Prop :=
  ∀ j : Fin N, up ≤ j.val → ∀ x, ψ x = ∑ i : Fin N with i.val < up, ψ (x ∘ Equiv.swap i j)

/-- Applying `g` to all the positions at once multiplies `ψ` by `s`. -/
def HasSign {N : ℕ} (g : Space → Space) (s : ℝ) (ψ : (Fin N → Space) → ℝ) : Prop :=
  ∀ x, ψ (g ∘ x) = s * ψ x

noncomputable def rotateAboutZ (θ : ℝ) (r : Space) : Space :=
  !₂[Real.cos θ * r 0 - Real.sin θ * r 1, Real.sin θ * r 0 + Real.cos θ * r 1, r 2]

/-- `ψ` combines only the total orbital angular momenta `m` and `-m` about the z axis. -/
def HasAxialMomentum {N : ℕ} (m : ℕ) (ψ : (Fin N → Space) → ℝ) : Prop :=
  ∀ θ x, ψ (rotateAboutZ θ ∘ x) + ψ (rotateAboutZ (-θ) ∘ x) = 2 * Real.cos (m * θ) * ψ x

noncomputable def nuclei : List (ℝ × Space) :=
  [(4, !₂[0, 0, -1.4]), (4, !₂[0, 0, 1.4])]

noncomputable def states : Particles 6 :=
  (molecule 6 3 nuclei).restrict fun ψ =>
    PureSpin 3 ψ ∧
    HasAxialMomentum 0 ψ ∧
    HasSign (fun r => !₂[r 0, -r 1, r 2]) 1 ψ ∧
    HasSign (fun r => -r) (-1) ψ

noncomputable def quantity : ℝ :=
  states.level 1

def Claim (bound : ℝ) : Prop :=
  bound ≤ quantity
```

## Numerical facts

These assertions were checked in ball arithmetic. The proof assumes them, as the proposition `Facts` about exact real numbers, with their definitions in the namespace `Numerics`. A body of `...` stands for an array in the certificate.

```python
def la(i:Nat)->Real: ...
def lb(i:Nat)->Real: ...
def lw(i:Nat)->Real: ...
def lm(i:Nat)->Real: ...
def ell(i:Nat)->Real: ...
def pc(i:Nat)->Real: ...
def pk(i:Nat)->Nat: ...
def ee(i:Nat)->Real: ...
def ga(i:Nat)->Real: ...
def gz(i:Nat)->Real: ...
def gc(i:Nat,j:Nat)->Real: ...
def ov(a:Real,b:Real,r:Real)->Real:
    return sqrt(pi/(a+b))**3*exp(-(a*b/(a+b))*r**2)
def ww(r:Real)->Real:
    return sum(lw(k)*ov(la(k),la(k),r) for k in range(4))
def uu(r:Real)->Real:
    return sum(lw(k)*lm(k)*ov(la(k),lb(k),r) for k in range(4))
def cc(r:Real)->Real:
    return sum(lw(k)*(3*ov(la(k),la(k),0)+lm(k)**2*(ov(lb(k),lb(k),0)+ov(lb(k),lb(k),r))) for k in range(4))
def gr(i:Nat)->Real:
    return real(i)/20000
def pp(r:Real)->Real:
    return 4+sum(pc(k)*r**(pk(k)+1) for k in range(10))
def cell(a:Real,b:Real)->Real:
    return sum(min((real(pk(k))+3)*pc(k)*a**pk(k),(real(pk(k))+3)*pc(k)*b**pk(k)) for k in range(10))-max(abs(4+sum(min(pc(k)*a**(pk(k)+1),pc(k)*b**(pk(k)+1)) for k in range(10))),abs(4+sum(max(pc(k)*a**(pk(k)+1),pc(k)*b**(pk(k)+1)) for k in range(10))))**2
assert all(0<la(k) and 0<lb(k) and 0<lw(k) and 0<lm(k) for k in range(4))
assert all(ww(gr(i))*gr(i+1)<=1 and ell(i)<=ell(i+1) for i in range(2000000))
assert sum(lw(k)*sqrt(pi/(la(k)+la(k)))**3/(la(k)*la(k)/(la(k)+la(k))) for k in range(4))<=100
assert all(ell(i+1)<=uu(gr(i+2))-4/gr(i+1) for i in range(2000000))
assert ell(2000000)<=-0.04 and ee(0)<=2*ell(28000) and pp(1.4)<=0
assert all(ee(0)<=cell(gr(i),gr(i+1))/2+uu(gr(i+1))+ell(55999-i) for i in range(28000))
assert -40.9013<=6*ee(0)-cc(2.8)+40/7
def jj(p:Real,d:Real)->Real:
    return 2/sqrt(pi)*sqrt(p)*boys(0,p*d**2)
def al(p:Nat)->Real:
    return ga(p//2)
def ze(p:Nat)->Real:
    return gz(p//2) if p%2==0 else -gz(p//2)
def co(a:Nat,p:Nat)->Real:
    return gc(a,p//2) if p%2==0 else (-1)**a*gc(a,p//2)
def ce(p:Nat,q:Nat)->Real:
    return (al(p)*ze(p)+al(q)*ze(q))/(al(p)+al(q))
@table(6,6,18,18)
def de(a:Nat,b:Nat,p:Nat,q:Nat)->Real:
    return co(a,p)*co(b,q)*ov(al(p),al(q),ze(p)-ze(q))
@table(6,6)
def s1(a:Nat,b:Nat)->Real:
    return sum(de(a,b,p,q) for p in range(18) for q in range(18))
@table(6,6)
def t1(a:Nat,b:Nat)->Real:
    return sum(de(a,b,p,q)*(2*al(p)*al(q))*(3/(2*(al(p)+al(q)))+(ce(p,q)-ze(p))*(ce(p,q)-ze(q))) for p in range(18) for q in range(18))
def v1(a:Nat,b:Nat,z:Real)->Real:
    return sum(de(a,b,p,q)*jj(al(p)+al(q),ce(p,q)-z) for p in range(18) for q in range(18))
@table(6,6)
def hh(a:Nat,b:Nat)->Real:
    return t1(a,b)-4*v1(a,b,-1.4)-4*v1(a,b,1.4)
@table(18,18,18,18)
def er(p:Nat,q:Nat,r:Nat,s:Nat)->Real:
    return jj((al(p)+al(q))*(al(r)+al(s))/((al(p)+al(q))+(al(r)+al(s))),ce(p,q)-ce(r,s))
@table(6,6,6,6)
def v2(a:Nat,b:Nat,c:Nat,d:Nat)->Real:
    return sum(de(a,b,p,q)*de(c,d,r,s)*er(p,q,r,s) for p in range(18) for q in range(18) for r in range(18) for s in range(18))
def pe(p:Nat,i:Nat)->Nat:
    return (p+(1+p%2)*i)%3
def ix(s:Nat,t:Nat,i:Nat)->Nat:
    k=pe(t%6 if i<3 else t//6%6,i)
    return k if k<2 else 2+2*s+(t//36+i//3)%2
def sg(t:Nat)->Real:
    return 1 if (t+t//6)%2==0 else -1
def el(a:Nat,b:Nat,t:Nat,u:Nat)->Real:
    return (40/7-(-27.6704))*prod(s1(ix(a,t,k),ix(b,u,k)) for k in range(6))+sum(hh(ix(a,t,i),ix(b,u,i))*prod(1 if k==i else s1(ix(a,t,k),ix(b,u,k)) for k in range(6))+sum(v2(ix(a,t,i),ix(b,u,i),ix(a,t,j),ix(b,u,j))*prod(1 if k==i or k==j else s1(ix(a,t,k),ix(b,u,k)) for k in range(6)) if j<i else 0 for j in range(6)) for i in range(6))
def mm(a:Nat,b:Nat)->Real:
    return sum(sg(t)*sg(u)*el(a,b,t,u) for t in range(72) for u in range(72))
assert all(0<al(p) for p in range(18))
assert mm(0,0)<0 and mm(0,1)**2<mm(0,0)*mm(1,1)
```

The certificate's arrays, by value or by size: la = [2.9359709570629526, 2.9378083821969994, 0.3275453065487832, 0.012349909476716438]; lb = [1.958886873375834, 1.95972951680975, 0.3226730592424028, 0.012416696671238448]; lw = [2.781727406320302, 0.5350470417587897, 0.05796167352374616, 0.00012770496670536132]; lm = [1.6338147985473424, 1.633064090886159, 3.107421626679296, 3.0243870113693267]; ell: 2000001; pc: 10; pk = [0, 1, 2, 3, 4, 6, 9, 13, 19, 28]; ee = [-3.8390229716242485]; ga: 9; gz: 9; gc: 6 × 9.

## Proof

Comments that start with `-->` or `/->` are Lean's own output: what is new in the first goal and its hypotheses before the next tactic, apart from very long entries. In them, … is a subterm that hasn't changed since that goal or hypothesis was last shown.

```lean
set_option maxHeartbeats 2000000
noncomputable section
open Numerics Real
abbrev X := Fin 6 → Space
section
variable {α β : Type} [MeasureSpace α] [MeasureSpace β] {f g : α → ℝ} {a b : ℝ}
def HI (f : α → ℝ) (a : ℝ) := Integrable f ∧ ∫ x, f x = a
lemma HI.add (h : HI f a) (k : HI g b) : HI (fun x => f x+g x) (a+b) := ⟨h.1.add k.1, by rw [integral_add h.1 k.1,h.2,k.2]⟩
lemma HI.mul (h : HI f a) (c : ℝ) : HI (fun x => c*f x) (c*a) := ⟨h.1.const_mul c, by rw [integral_const_mul,h.2]⟩
lemma HI.to (h : HI f a) (e : ∀ x, g x=f x) (k : b=a) : HI g b := by rwa [funext e,k]
lemma HI.sum {ι : Type} (s : Finset ι) {f : ι → α → ℝ} {a : ι → ℝ} (h : ∀ i ∈ s, HI (f i) (a i)) : HI (fun x => ∑ i ∈ s, f i x) (∑ i ∈ s, a i) := …  -- left out, as it's much like another proof
lemma HI.of (h : ∫ x, f x = a) (k : 0<a) : HI f a := ⟨.of_integral_ne_zero (by linarith),h⟩
lemma HI.comp (h : HI f a) (e : β ≃ᵐ α) (m : MeasurePreserving e) : HI (fun x => f (e x)) a := ⟨m.integrable_comp_of_integrable h.1,(m.integral_comp' f).trans h.2⟩
variable [SFinite (volume : Measure α)] [SFinite (volume : Measure β)]
lemma HI.prod {g : β → ℝ} (h : HI f a) (k : HI g b) : HI (fun z : α × β => f z.1*g z.2) (a*b) := ⟨h.1.mul_prod k.1,by rw [←h.2,←k.2]; exact integral_prod_mul f g⟩
lemma tonelli {F : α × β → ℝ} (m : Measurable F) (p : ∀ z, 0 ≤ F z) (h : ∀ x, HI (fun y => F (x,y)) (f x)) (k : HI f a) : HI F a := …  -- left out, as it's much like another proof
def sm (p s d : ℝ) := (√p/√(p+s))^3*exp (-(p*s/(p+s))*d^2)
lemma smI {p : ℝ} (hp : 0<p) (d : ℝ) : HI (fun t : ℝ => sm p (t^2) d) (2*√p*boys 0 (p*d^2)) := by
 let B := fun u : ℝ => ∫ t in (0:ℝ)..u, exp (-(p*d^2)*t^2)
 have c : Continuous fun t : ℝ => exp (-(p*d^2)*t^2) := by fun_prop
 have dB (u) : HasDerivAt B _ u := (c.integral_hasStrictDerivAt 0 u).hasDerivAt
 --> dB : ∀ (u : ℝ), HasDerivAt B (rexp (-(p * d ^ 2) * u ^ 2)) u
 have D (t : ℝ) : HasDerivAt (fun t => √p*B (t/√(p+t^2))) (sm p (t^2) d) t := by
  have q : 0<p+t^2 := by positivity
  refine (((dB _).comp t ((hasDerivAt_id' t).fun_div (((hasDerivAt_pow 2 t).const_add p).sqrt q.ne') (by positivity))).const_mul √p).congr_deriv ?_
  --> ⊢ √p * (rexp (-(p * d ^ 2) * (t / √(p + t ^ 2)) ^ 2) * ((1 * √(p + t ^ 2) - t * (↑2 * t ^ (2 - 1) / (2 * √(p + t ^ 2)))) / √(p + t ^ 2) ^ 2)) = sm p (t ^ 2) d
  rw [sm,show -(p*d^2)*(t/√(p+t^2))^2= -(p*t^2/(p+t^2))*d^2 by rw [div_pow,sq_sqrt q.le]; /-> ⊢ -(p * d ^ 2) * (t ^ 2 / (p + t ^ 2)) = -(p * t ^ 2 / (p + t ^ 2)) * d ^ 2 -/ ring]
  --> ⊢ √p * (rexp (-(p * t ^ 2 / (p + t ^ 2)) * d ^ 2) * …) = (√p / √(p + t ^ 2)) ^ 3 * rexp (-(p * t ^ 2 / (p + t ^ 2)) * d ^ 2)
  norm_num; field_simp; rw [sq_sqrt q.le,sq_sqrt hp.le]; /-> ⊢ p + t ^ 2 - t ^ 2 = p -/ ring
 have T : Filter.Tendsto (fun t => t/√(p+t^2)) .atTop (nhds 1) := by
  have := ((((tendsto_inv_atTop_zero (𝕜:=ℝ)).pow 2).const_mul p).add_const 1).sqrt.inv₀ (by simp)
  --> this : Filter.Tendsto (fun x => (√(p * x⁻¹ ^ 2 + 1))⁻¹) Filter.atTop (nhds (√(p * 0 ^ 2 + 1))⁻¹)
  norm_num at this
  --> this : Filter.Tendsto (fun x => (√(p * (x ^ 2)⁻¹ + 1))⁻¹) Filter.atTop (nhds 1)
  refine this.congr' ?_
  --> ⊢ (fun x => (√(p * (x ^ 2)⁻¹ + 1))⁻¹) =ᶠ[Filter.atTop] fun t => t / √(p + t ^ 2)
  filter_upwards [Filter.eventually_gt_atTop 0] with t ht
  --> t : ℝ;  ht : 0 < t  ⊢ (√(p * (t ^ 2)⁻¹ + 1))⁻¹ = t / √(p + t ^ 2)
  rw [show p*(t^2)⁻¹+1=(p+t^2)/t^2 by field_simp,sqrt_div (by positivity),sqrt_sq ht.le,inv_div]
 have I := integral_Ioi_of_hasDerivAt_of_nonneg' (a:=0) (fun t _ => D t) (fun t _ => by unfold sm; positivity) (((dB 1).continuousAt.tendsto.comp T).const_mul √p)
 --> I : ∫ (x : ℝ) in Set.Ioi 0, sm p (x ^ 2) d = √p * B 1 - √p * B (0 / √(p + 0 ^ 2))
 have e : boys 0 (p*d^2)=B 1 := by simp [boys,B]
 have : 0<B 1 := intervalIntegral.intervalIntegral_pos_of_pos (c.intervalIntegrable _ _) (fun _ => exp_pos _) one_pos
 rw [e]; refine .of ?_ (by positivity)
 --> ⊢ ∫ (x : ℝ), sm p (x ^ 2) d = 2 * √p * B 1
 have k := integral_comp_abs (f:=fun t => sm p (t^2) d)
 --> k : ∫ (x : ℝ), sm p (|x| ^ 2) d = 2 * ∫ (x : ℝ) in Set.Ioi 0, sm p (x ^ 2) d
 simp only [sq_abs] at k
 --> k : ∫ (x : ℝ), sm p (x ^ 2) d = 2 * ∫ (x : ℝ) in Set.Ioi 0, sm p (x ^ 2) d
 rw [k,I]; /-> ⊢ 2 * (√p * B 1 - √p * B (0 / √(p + 0 ^ 2))) = 2 * √p * B 1 -/ simp [B,mul_assoc]
lemma coul {p d : ℝ} (hp : 0<p) (mf : Measurable f) (mg : Measurable g) (pf : ∀ x, 0 ≤ f x) (pg : ∀ x, 0 ≤ g x) (h : ∀ s, 0 ≤ s → HI (fun x => f x*exp (-s*g x^2)) (sm p s d)) : HI (fun x => f x/g x) (jj p d) := by
 have k := tonelli (F:=fun z : ℝ × α => f z.2*exp (-z.1^2*g z.2^2)) (by fun_prop) (fun z => mul_nonneg (pf _) (exp_pos _).le) (fun t => h _ (sq_nonneg t)) (smI hp d)
 --> k : HI (fun z => f z.2 * rexp (-z.1 ^ 2 * g z.2 ^ 2)) (2 * √p * boys 0 (p * d ^ 2))
 have l : HI (fun x => ∫ t : ℝ, f x*exp (-t^2*g x^2)) _ := ⟨k.1.integral_prod_right,(integral_prod_symm _ k.1).symm.trans k.2⟩
 --> l : HI (fun x => ∫ (t : ℝ), f x * rexp (-t ^ 2 * g x ^ 2)) (2 * √p * boys 0 (p * d ^ 2))
 refine (l.mul (1/√π)).to (fun x => ?_) (by unfold jj; /-> ⊢ 2 / √π * √p * boys 0 (p * d ^ 2) = 1 / √π * (2 * √p * boys 0 (p * d ^ 2)) -/ ring)
 --> x : α  ⊢ f x / g x = 1 / √π * ∫ (t : ℝ), f x * rexp (-t ^ 2 * g x ^ 2)
 simp_rw [show ∀ t : ℝ, -t^2*g x^2= -g x^2*t^2 from fun t => by ring]
 --> ⊢ f x / g x = 1 / √π * ∫ (t : ℝ), f x * rexp (-g x ^ 2 * t ^ 2)
 rw [integral_const_mul,integral_gaussian,sqrt_div pi_pos.le,sqrt_sq (pg x)]; /-> ⊢ f x / g x = 1 / √π * (f x * (√π / g x)) -/ field_simp
end
def G (a : ℝ) (c x : Space) := exp (-a*‖x-c‖^2)
def NG (a : ℝ) (c x : Space) := (√a/√π)^3*G a c x
lemma GI {a : ℝ} (h : 0<a) (c) : HI (G a c) ((√π/√a)^3) := by
 refine .of ?_ (by positivity)
 --> ⊢ ∫ (x : Space), G a c x = (√π / √a) ^ 3
 unfold G
 --> ⊢ ∫ (x : Space), rexp (-a * ‖x - c‖ ^ 2) = (√π / √a) ^ 3
 rw [integral_sub_right_eq_self (fun x : Space => exp (-a*‖x‖^2)),GaussianFourier.integral_rexp_neg_mul_sq_norm h,←sqrt_div pi_pos.le,sqrt_eq_rpow,←rpow_natCast,←rpow_mul (by positivity)]; /-> ⊢ (π / a) ^ (↑(Module.finrank ℝ Space) / 2) = (π / a) ^ (1 / 2 * ↑3) -/ norm_num
lemma NI {a : ℝ} (h : 0<a) (c) : HI (NG a c) 1 := ((GI h c).mul ((√a/√π)^3)).to (fun _ => rfl) (by field_simp)
lemma GG {a b : ℝ} (h : 0<a+b) (A B x) : G a A x*G b B x=ov a b ‖A-B‖*NG (a+b) ((a+b)⁻¹•(a•A+b•B)) x := by
 have : G a A x*G b B x=exp (-(a*b/(a+b))*‖A-B‖^2)*G (a+b) ((a+b)⁻¹•(a•A+b•B)) x := by
  simp only [G,←exp_add,EuclideanSpace.real_norm_sq_eq]; congr 1
  --> ⊢ -a * ∑ x_1, (x - A).ofLp x_1 ^ 2 + -b * ∑ x_1, (x - B).ofLp x_1 ^ 2 = -(a * b / (a + b)) * ∑ x, (A - B).ofLp x ^ 2 + -(a + b) * ∑ x_1, (x - (a + b)⁻¹ • (a • A + b • B)).ofLp x_1 ^ 2
  simp [Fin.sum_univ_three]; field_simp; ring
 rw [this,ov,NG,sqrt_div pi_pos.le]; /-> ⊢ rexp (-(a * b / (a + b)) * ‖A - B‖ ^ 2) * G (a + b) ((a + b)⁻¹ • (a • A + b • B)) x = (√π / √(a + b)) ^ 3 * rexp (-(a * b / (a + b)) * ‖A - B‖ ^ 2) * ((√(a + b) / √π) ^ 3 * G (a + b) ((a + b)⁻¹ • (a • A + b • B)) x) -/ field_simp
lemma OI {a b : ℝ} (h : 0<a+b) (A B) : HI (fun x => G a A x*G b B x) (ov a b ‖A-B‖) := ((NI h _).mul _).to (GG h A B) (by ring)
lemma NS {p s : ℝ} (h : 0<p) (k : 0 ≤ s) (A B) : HI (fun x => NG p A x*G s B x) (sm p s ‖A-B‖) :=
 ((OI (a:=p) (b:=s) (by positivity) A B).mul ((√p/√π)^3)).to (fun _ => mul_assoc _ _ _) (by rw [sm,ov,sqrt_div pi_pos.le]; /-> ⊢ (√p / √(p + s)) ^ 3 * rexp (-(p * s / (p + s)) * ‖A - B‖ ^ 2) = (√p / √π) ^ 3 * ((√π / √(p + s)) ^ 3 * rexp (-(p * s / (p + s)) * ‖A - B‖ ^ 2)) -/ field_simp)
lemma C1 {p : ℝ} (h : 0<p) (A B) : HI (fun x => NG p A x/‖x-B‖) (jj p ‖A-B‖) :=
 coul h (by unfold NG G; fun_prop) (by fun_prop) (fun _ => by unfold NG G; positivity) (fun _ => norm_nonneg _) fun s k => NS h k A B
lemma C2 {p q : ℝ} (h : 0<p) (k : 0<q) (A B) : HI (fun z : Space × Space => NG p A z.1*NG q B z.2/‖z.1-z.2‖) (jj (p*q/(p+q)) ‖A-B‖) := by
 refine coul (by positivity) (by unfold NG G; fun_prop) (by fun_prop) (fun _ => by unfold NG G; positivity) (fun _ => norm_nonneg _) fun s hs => ?_
 --> s : ℝ;  hs : 0 ≤ s
 --> ⊢ HI (fun x => NG p A x.1 * NG q B x.2 * rexp (-s * ‖x.1 - x.2‖ ^ 2)) (sm (p * q / (p + q)) s ‖A - B‖)
 refine tonelli (f:=fun x => NG p A x*sm q s ‖B-x‖) (by unfold NG G; fun_prop) (fun _ => by unfold NG G; positivity) (fun x => ((NS k hs B x).mul (NG p A x)).to (fun y => by simp only [G,norm_sub_rev x y,mul_assoc]) rfl) ?_
 --> ⊢ HI (fun x => NG p A x * sm q s ‖B - x‖) (sm (p * q / (p + q)) s ‖A - B‖)
 refine ((NS h (s:=q*s/(q+s)) (by positivity) A B).mul ((√q/√(q+s))^3)).to (fun x => by rw [sm,G,norm_sub_rev]; ring) ?_
 --> ⊢ sm (p * q / (p + q)) s ‖A - B‖ = (√q / √(q + s)) ^ 3 * sm p (q * s / (q + s)) ‖A - B‖
 unfold sm; rw [←mul_assoc,←mul_pow]; congr 2
 --> ⊢ √(p * q / (p + q)) / √(p * q / (p + q) + s) = √q / √(q + s) * (√p / √(p + q * s / (q + s)))
 · rw [←sqrt_div h.le,←sqrt_div k.le,←sqrt_div (by positivity),←sqrt_mul (by positivity)]; congr 1; field_simp; /-> ⊢ p * (q + s) + q * s = p * q + (p + q) * s -/ ring
 --> ⊢ -(p * q / (p + q) * s / (p * q / (p + q) + s)) * ‖A - B‖ ^ 2 = -(p * (q * s / (q + s)) / (p + q * s / (q + s))) * ‖A - B‖ ^ 2
 · field_simp; /-> ⊢ -(s * ‖A - B‖ ^ 2 * (p * (q + s) + q * s)) = -(s * (p * q + (p + q) * s) * ‖A - B‖ ^ 2) -/ ring
lemma mom {p : ℝ} (h : 0<p) : HI (fun x : Space => ‖x‖^2*G p 0 x) (3/(2*p)*(√π/√p)^3) := by
 refine .of ?_ (by positivity)
 --> ⊢ ∫ (x : Space), ‖x‖ ^ 2 * G p 0 x = 3 / (2 * p) * (√π / √p) ^ 3
 rw [←(GI h 0).2]; simp only [G,sub_zero]
 --> ⊢ ∫ (x : Space), ‖x‖ ^ 2 * rexp (-p * ‖x‖ ^ 2) = 3 / (2 * p) * ∫ (x : Space), rexp (-p * ‖x‖ ^ 2)
 rw [integral_fun_norm_addHaar volume (fun r => r^2*exp (-p*r^2)),integral_fun_norm_addHaar volume (fun r => exp (-p*r^2))]
 --> ⊢ Module.finrank ℝ Space • volume.real (Metric.ball 0 1) • ∫ (y : ℝ) in Set.Ioi 0, y ^ (Module.finrank ℝ Space - 1) • (y ^ 2 * rexp (-p * y ^ 2)) = 3 / (2 * p) * Module.finrank ℝ Space • volume.real (Metric.ball 0 1) • ∫ (y : ℝ) in Set.Ioi 0, y ^ (Module.finrank ℝ Space - 1) • rexp (-p * y ^ 2)
 have a := integral_rpow_mul_exp_neg_mul_rpow (p:=2) (q:=4) two_pos (by norm_num) h
 --> a : ∫ (x : ℝ) in Set.Ioi 0, x ^ 4 * rexp (-p * x ^ 2) = p ^ (-(4 + 1) / 2) * (1 / 2) * Gamma ((4 + 1) / 2)
 have b := integral_rpow_mul_exp_neg_mul_rpow (p:=2) (q:=2) two_pos (by norm_num) h
 --> b : ∫ (x : ℝ) in Set.Ioi 0, x ^ 2 * rexp (-p * x ^ 2) = p ^ (-(2 + 1) / 2) * (1 / 2) * Gamma ((2 + 1) / 2)
 rw [show (4+1:ℝ)/2=(2+1)/2+1 by norm_num,Gamma_add_one (by norm_num),show -(4+1:ℝ)/2= -(2+1)/2-1 by norm_num,rpow_sub_one h.ne'] at a
 --> a : … = p ^ (-(2 + 1) / 2) / p * (1 / 2) * ((2 + 1) / 2 * Gamma ((2 + 1) / 2))
 simp only [rpow_ofNat] at a b
 simp only [finrank_euclideanSpace_fin,smul_eq_mul,nsmul_eq_mul,←mul_assoc,←pow_add,Nat.reduceSub,Nat.reduceAdd,a,b]; /-> ⊢ ↑3 * volume.real (Metric.ball 0 1) * (p ^ (-(2 + 1) / 2) / p) * (1 / 2) * ((2 + 1) / 2) * Gamma ((2 + 1) / 2) = 3 / (2 * p) * ↑3 * volume.real (Metric.ball 0 1) * p ^ (-(2 + 1) / 2) * (1 / 2) * Gamma ((2 + 1) / 2) -/ ring
lemma KI {p : ℝ} (h : 0<p) (P A B) : HI (fun x => NG p P x*inner ℝ (x-A) (x-B)) (3/(2*p)+inner ℝ (P-A) (P-B)) := by
 have o (v : Space) : HI (fun x => inner ℝ x v*G p 0 x) 0 := by
  constructor
  --> ⊢ Integrable (fun x => inner ℝ x v * G p 0 x) volume
  · refine (((mom h).add (GI h 0)).mul ‖v‖).1.mono' (by unfold G; fun_prop) (.of_forall fun x => ?_)
    --> x : Space  ⊢ ‖inner ℝ x v * G p 0 x‖ ≤ ‖v‖ * (‖x‖ ^ 2 * G p 0 x + G p 0 x)
    have g : 0 ≤ G p 0 x := (exp_pos _).le
    rw [norm_mul,norm_of_nonneg g]
    --> ⊢ ‖inner ℝ x v‖ * G p 0 x ≤ ‖v‖ * (‖x‖ ^ 2 * G p 0 x + G p 0 x)
    have : ‖x‖ ≤ ‖x‖^2+1 := by nlinarith [sq_nonneg (‖x‖-1)]
    have := mul_le_mul_of_nonneg_right ((norm_inner_le_norm (𝕜:=ℝ) x v).trans (mul_le_mul_of_nonneg_right this (norm_nonneg v))) g
    --> this : ‖inner ℝ x v‖ * G p 0 x ≤ (‖x‖ ^ 2 + 1) * ‖v‖ * G p 0 x
    linarith
  --> ⊢ ∫ (x : Space), (fun x => inner ℝ x v * G p 0 x) x = 0
  · have := integral_neg_eq_self (fun x => inner ℝ x v*G p 0 x) volume
    --> this : ∫ (x : Space), inner ℝ (-x) v * G p 0 (-x) = ∫ (x : Space), inner ℝ x v * G p 0 x
    simp only [G,sub_zero,norm_neg,inner_neg_left,neg_mul,integral_neg] at this ⊢; /-> this : -∫ (a : Space), inner ℝ a v * rexp (-(p * ‖a‖ ^ 2)) = ∫ (x : Space), inner ℝ x v * rexp (-(p * ‖x‖ ^ 2))  ⊢ ∫ (x : Space), inner ℝ x v * rexp (-(p * ‖x‖ ^ 2)) = 0 -/ linarith
 refine (((((mom h).add (o (P-A+(P-B)))).mul ((√p/√π)^3)).add ((NI h 0).mul (inner ℝ (P-A) (P-B)))).comp (MeasurableEquiv.subRight P) (measurePreserving_sub_right _ P)).to (fun x => ?_) (by rw [add_zero]; /-> ⊢ 3 / (2 * p) + inner ℝ (P - A) (P - B) = (√p / √π) ^ 3 * (3 / (2 * p) * (√π / √p) ^ 3) + inner ℝ (P - A) (P - B) * 1 -/ field_simp)
 --> x : Space
 --> ⊢ NG p P x * inner ℝ (x - A) (x - B) = (√p / √π) ^ 3 * (‖(MeasurableEquiv.subRight P) x‖ ^ 2 * G p 0 ((MeasurableEquiv.subRight P) x) + inner ℝ ((MeasurableEquiv.subRight P) x) (P - A + (P - B)) * G p 0 ((MeasurableEquiv.subRight P) x)) + inner ℝ (P - A) (P - B) * NG p 0 ((MeasurableEquiv.subRight P) x)
 rw [show MeasurableEquiv.subRight P x=x-P from rfl]
 --> ⊢ NG p P x * inner ℝ (x - A) (x - B) = (√p / √π) ^ 3 * (‖x - P‖ ^ 2 * G p 0 (x - P) + inner ℝ (x - P) (P - A + (P - B)) * G p 0 (x - P)) + inner ℝ (P - A) (P - B) * NG p 0 (x - P)
 simp [NG,G,EuclideanSpace.real_norm_sq_eq,PiLp.inner_apply,Fin.sum_univ_three]; ring
lemma P0 {n} {f : Fin n → Space → ℝ} {s : Fin n → ℝ} (h : ∀ k, HI (f k) (s k)) : HI (fun x : Fin n → Space => ∏ k, f k (x k)) (∏ k, s k) :=
 ⟨Integrable.fintype_prod fun k => (h k).1,by rw [integral_fintype_prod_volume_eq_prod]; simp only [fun k => (h k).2]⟩
lemma P1 {f : Fin 6 → Space → ℝ} {s : Fin 6 → ℝ} (h : ∀ k, HI (f k) (s k)) {g : Space → ℝ} {a} (H : HI g a) (i) : HI (fun x : X => g (x i)*∏ k, if k=i then 1 else f k (x k)) (a*∏ k, if k=i then 1 else s k) := by
 simp only [Fin.prod_univ_succAbove _ i,Fin.succAbove_ne,if_true,if_false,one_mul]
 --> ⊢ HI (fun x => g (x i) * ∏ x_1, f (i.succAbove x_1) (x (i.succAbove x_1))) (a * ∏ x, s (i.succAbove x))
 exact (H.prod (P0 fun k => h (i.succAbove k))).comp _ (volume_preserving_piFinSuccAbove (fun _ => Space) i)
lemma P2 {f : Fin 6 → Space → ℝ} {s : Fin 6 → ℝ} (h : ∀ k, HI (f k) (s k)) {g : Space × Space → ℝ} {a} (H : HI g a) (i j) (n : j≠i) : HI (fun x : X => g (x i,x j)*∏ k, if k=i ∨ k=j then 1 else f k (x k)) (a*∏ k, if k=i ∨ k=j then 1 else s k) := by
 obtain ⟨j,rfl⟩ := Fin.exists_succAbove_eq n
 --> j : Fin 5;  n : i.succAbove j ≠ i
 --> ⊢ HI (fun x => g (x i, x (i.succAbove j)) * ∏ k, if k = i ∨ k = i.succAbove j then 1 else f k (x k)) (a * ∏ k, if k = i ∨ k = i.succAbove j then 1 else s k)
 simp only [Fin.prod_univ_succAbove _ i,Fin.prod_univ_succAbove _ j,Fin.succAbove_right_inj,Fin.succAbove_ne,true_or,false_or,if_true,if_false,one_mul]
 --> ⊢ HI (fun x => g (x i, x (i.succAbove j)) * ∏ x_1, f (i.succAbove (j.succAbove x_1)) (x (i.succAbove (j.succAbove x_1)))) (a * ∏ x, s (i.succAbove (j.succAbove x)))
 exact (((H.prod (P0 fun k => h (i.succAbove (j.succAbove k)))).comp _ (volume_preserving_prodAssoc.symm _)).comp ((MeasurableEquiv.refl Space).prodCongr (MeasurableEquiv.piFinSuccAbove (fun _ => Space) j)) ((MeasurePreserving.id volume).prod (volume_preserving_piFinSuccAbove (fun _ => Space) j))).comp _ (volume_preserving_piFinSuccAbove (fun _ => Space) i)
def Z (z : ℝ) : Space := !₂[0,0,z]
lemma ZZ (a b) : ‖Z a-Z b‖=|a-b| := by simp [Z,EuclideanSpace.norm_eq,Fin.sum_univ_three,sqrt_sq_eq_abs]
def V (x : X) := 40/7+∑ i, ((∑ j, if j< i then 1/‖x i-x j‖ else 0)-4/‖x i-Z (-1.4)‖-4/‖x i-Z 1.4‖)
def D (f : X → ℝ) (i : Fin 6) (k : Fin 3) (x : X) := fderiv ℝ f x (Pi.single i (EuclideanSpace.single k 1))
lemma en (f) : states.energy f=∫ x, (∑ i, ∑ k, D f i k x^2/2)+V x*f x^2 := by
 have this (x) : states.potential x=V x := by
  change coulomb [(4,Z (-1.4)),(4,Z 1.4)] x+nuclearRepulsion [(4,Z (-1.4)),(4,Z 1.4)]=_
  --> ⊢ coulomb [(4, Z (-1.4)), (4, Z 1.4)] x + nuclearRepulsion [(4, Z (-1.4)), (4, Z 1.4)] = V x
  rw [add_comm,V]; congr 1
  --> ⊢ nuclearRepulsion [(4, Z (-1.4)), (4, Z 1.4)] = 40 / 7
  · norm_num [nuclearRepulsion,ZZ]
  --> ⊢ … = ∑ i, ((∑ j, if j < i then 1 / ‖x i - x j‖ else 0) - 4 / ‖x i - Z (-1.4)‖ - 4 / ‖x i - Z 1.4‖)
  · simp [coulomb,←Finset.sum_filter,Finset.filter_gt_eq_Iio,sub_sub]
 simp only [Particles.energy,this]; /-> ⊢ ∫ (x : Fin 6 → Space), kinetic states.mass f x + V x * f x ^ 2 = … -/ simp [kinetic,D,states,Particles.restrict,molecule]
abbrev Sm (f : X → ℝ) := ContDiff ℝ (⊤:ℕ∞) f
lemma Dc {f} (h : Sm f) (i k) : Continuous (D f i k) := (h.continuous_fderiv (by simp)).clm_apply continuous_const
lemma Ds {f} (h : HasCompactSupport f) (i k) : HasCompactSupport (D f i k) := h.fderiv_apply ℝ _
lemma bm {f b : X → ℝ} (h : Integrable f) (c : Continuous b) (s : HasCompactSupport b) : Integrable fun x => b x*f x := h.locallyIntegrable.integrable_smul_left_of_hasCompactSupport c s
lemma sqI {f : X → ℝ} (c : Continuous f) (s : HasCompactSupport f) {g : X → ℝ} (h : Continuous g) : Integrable fun x => g x*f x^2 := by
 simp only [sq]; exact (h.mul (c.mul c)).integrable_of_hasCompactSupport s.mul_left.mul_left
lemma hi {f : X → ℝ} (h : Integrable f) : HI f (∫ x, f x) := ⟨h,rfl⟩
lemma fub {α β : Type} [MeasurableSpace α] [MeasurableSpace β] {μ : Measure α} {ν : Measure β} [SFinite μ] [SFinite ν] {f : α × β → ℝ} (h : ∀ x, 0 ≤ ∫ y, f (x,y) ∂ν) : 0 ≤ ∫ z, f z ∂μ.prod ν := …  -- left out, as it's much like another proof
lemma pol (f : Space → ℝ) (h : ∀ v : Space, ‖v‖=1 → 0 ≤ ∫ r in Set.Ioi (0:ℝ), r^2*f (r•v)) : 0 ≤ ∫ x, f x := …  -- left out, as it's proved elsewhere
def W (r : ℝ) := (∑ k ∈ Finset.range 10, ((pk k:ℝ)+3)*pc k*r^pk k)-pp r^2
lemma ray (hp : pp 1.4 ≤ 0) {f g K : ℝ → ℝ} (d : ∀ r, HasDerivAt f (g r) r) (cg : Continuous g) (cK : Continuous K) (l : ∀ r, g r^2 ≤ K r) : 0 ≤ ∫ r in (0:ℝ)..1.4, r^2*K r-(8*r+r^2*W r)*f r^2 := by
 have cf : Continuous f := continuous_iff_continuousAt.2 fun r => (d r).continuousAt
 have a (r : ℝ) : HasDerivAt (fun r => r^2*pp r) (8*r+r^2*(W r+pp r^2)) r := by
  refine ((hasDerivAt_pow 2 r).fun_mul ((HasDerivAt.fun_sum (u:=Finset.range 10) fun k _ => (hasDerivAt_pow (pk k+1) r).const_mul (pc k)).const_add 4)).congr_deriv ?_
  --> ⊢ ↑2 * r ^ (2 - 1) * (4 + ∑ i ∈ Finset.range 10, pc i * r ^ (pk i + 1)) + r ^ 2 * ∑ i ∈ Finset.range 10, pc i * (↑(pk i + 1) * r ^ (pk i + 1 - 1)) = 8 * r + r ^ 2 * (W r + pp r ^ 2)
  simp [W,Finset.sum_range_succ]; ring
 have b := intervalIntegral.integral_eq_sub_of_hasDerivAt (a:=0) (b:=1.4) (fun r _ => ((a r).fun_mul ((d r).fun_pow 2)).fun_neg) (Continuous.intervalIntegrable (by unfold W pp; fun_prop) _ _)
 --> b : ∫ (y : ℝ) in 0..1.4, -((8 * y + y ^ 2 * (W y + pp y ^ 2)) * f y ^ 2 + y ^ 2 * pp y * (↑2 * f y ^ (2 - 1) * g y)) = -(1.4 ^ 2 * pp 1.4 * f 1.4 ^ 2) - -(0 ^ 2 * pp 0 * f 0 ^ 2)
 refine le_trans ?_ (b.ge.trans (intervalIntegral.integral_mono (by norm_num) (Continuous.intervalIntegrable (by unfold W pp; fun_prop) _ _) (Continuous.intervalIntegrable (by unfold W pp; fun_prop) _ _) fun r => ?_))
 --> ⊢ 0 ≤ -(1.4 ^ 2 * pp 1.4 * f 1.4 ^ 2) - -(0 ^ 2 * pp 0 * f 0 ^ 2)
 · nlinarith [sq_nonneg (f 1.4)]
 --> r : ℝ
 --> ⊢ -((8 * r + r ^ 2 * (W r + pp r ^ 2)) * f r ^ 2 + r ^ 2 * pp r * (↑2 * f r ^ (2 - 1) * g r)) ≤ …
 · simp only [Nat.reduceSub,pow_one,Nat.cast_ofNat]; /-> ⊢ -(… + r ^ 2 * pp r * (2 * f r * g r)) ≤ … -/ nlinarith [sq_nonneg (r*(g r+pp r*f r)),mul_le_mul_of_nonneg_left (l r) (sq_nonneg r)]
def Y (r K s : ℝ) := if r ≤ 1.4 then K-(8/r+W r)*s else 0
lemma ballI (hp : pp 1.4 ≤ 0) {f} (h : Sm f) (i c) : 0 ≤ ∫ x : X, Y ‖x i-c‖ (∑ k, D f i k x^2) (f x^2) := by
 rw [←((volume_preserving_piFinSuccAbove (fun _ => Space) i).symm _).integral_comp',Measure.volume_eq_prod,←integral_prod_swap]
 --> ⊢ 0 ≤ ∫ (z : (Fin 5 → Space) × Space), Y ‖(MeasurableEquiv.piFinSuccAbove (fun x => Space) i).symm z.swap i - c‖ (∑ k, D f i k ((MeasurableEquiv.piFinSuccAbove (fun x => Space) i).symm z.swap) ^ 2) (f ((MeasurableEquiv.piFinSuccAbove (fun x => Space) i).symm z.swap) ^ 2) ∂volume.prod volume
 refine fub fun y => ?_
 --> y : Fin 5 → Space
 --> ⊢ 0 ≤ ∫ (y_1 : Space), Y ‖… (y, y_1).swap i - c‖ (∑ k, D f i k (… (y, y_1).swap) ^ 2) (f (… (y, y_1).swap) ^ 2)
 rw [←integral_add_left_eq_self _ c]
 --> ⊢ 0 ≤ ∫ (x : Space), Y ‖… (y, c + x).swap i - c‖ (∑ k, D f i k (… (y, c + x).swap) ^ 2) (f (… (y, c + x).swap) ^ 2) ∂volume
 refine pol _ fun v hv => ?_
 --> v : Space;  hv : ‖v‖ = 1
 --> ⊢ 0 ≤ ∫ (r : ℝ) in Set.Ioi 0, r ^ 2 * Y ‖… (y, c + r • v).swap i - c‖ (∑ k, D f i k (… (y, c + r • v).swap) ^ 2) (f (… (y, c + r • v).swap) ^ 2)
 let L (r : ℝ) : X := i.insertNth c y+r•(Pi.single i v : X)
 have e (r : ℝ) : (MeasurableEquiv.piFinSuccAbove (fun _ => Space) i).symm (c+r•v,y)=L r := by
  change (i.insertNth (c+r•v) y : X)=_
  --> ⊢ i.insertNth (c + r • v) y = L r
  funext j; /-> j : Fin (5 + 1)  ⊢ i.insertNth (c + r • v) y j = L r j -/ induction j using Fin.succAboveCases i <;> simp [L]
 --> e : ∀ (r : ℝ), (MeasurableEquiv.piFinSuccAbove (fun x => Space) i).symm (c + r • v, y) = L r
 have cL : Continuous L := by fun_prop
 have cD := Dc h i
 --> cD : ∀ (k : Fin 3), Continuous (D f i k)
 have d (r) : HasDerivAt (fun r => f (L r)) (∑ k, v k*D f i k (L r)) r := by
  refine ((h.differentiable (by simp) (L r)).hasFDerivAt.comp_hasDerivAt r (((hasDerivAt_id' r).smul_const (Pi.single i v : X)).const_add (i.insertNth c y))).congr_deriv ?_
  --> ⊢ (fderiv ℝ f (L r)) (1 • Pi.single i v) = ∑ k, v.ofLp k * D f i k (L r)
  simp only [D,←smul_eq_mul,←map_smul,←map_sum]; congr 1
  --> ⊢ 1 • Pi.single i v = ∑ x, v.ofLp x • Pi.single i (EuclideanSpace.single x 1)
  ext j k; /-> j : Fin 6;  k : Fin 3  ⊢ ((1 • Pi.single i v) j).ofLp k = ((∑ x, v.ofLp x • Pi.single i (EuclideanSpace.single x 1)) j).ofLp k -/ by_cases q : j=i <;> simp [q,Pi.single_apply]
 have R := ray hp d (K:=fun r => ∑ k, D f i k (L r)^2) (by fun_prop) (by fun_prop) fun r => by
  --> r : ℝ  ⊢ (∑ k, v.ofLp k * D f i k (L r)) ^ 2 ≤ ∑ k, D f i k (L r) ^ 2
  simpa [←EuclideanSpace.real_norm_sq_eq,hv] using Finset.sum_mul_sq_le_sq_mul_sq .univ (fun k => v k) (fun k => D f i k (L r))
 --> R : 0 ≤ ∫ (r : ℝ) in 0..1.4, r ^ 2 * ∑ k, D f i k (L r) ^ 2 - (8 * r + r ^ 2 * W r) * f (L r) ^ 2
 rw [intervalIntegral.integral_of_le (by norm_num),←Set.Ioi_inter_Iic,←setIntegral_indicator measurableSet_Iic] at R
 --> R : 0 ≤ ∫ (x : ℝ) in Set.Ioi 0, (Set.Iic 1.4).indicator (fun x => x ^ 2 * ∑ k, D f i k (L x) ^ 2 - (8 * x + x ^ 2 * W x) * f (L x) ^ 2) x ∂volume
 refine R.trans_eq (setIntegral_congr_fun measurableSet_Ioi fun r (hr : 0<r) => ?_)
 --> r : ℝ;  hr : 0 < r
 --> ⊢ (Set.Iic 1.4).indicator (fun x => x ^ 2 * ∑ k, D f i k (L x) ^ 2 - (8 * x + x ^ 2 * W x) * f (L x) ^ 2) r = …
 have n : ‖L r i-c‖=r := by simp [L,norm_smul,hv,hr.le]
 simp only [Prod.swap,e,n,Y,Set.indicator,Set.mem_Iic]
 --> ⊢ (if r ≤ 1.4 then r ^ 2 * ∑ k, D f i k (L r) ^ 2 - (8 * r + r ^ 2 * W r) * f (L r) ^ 2 else 0) = r ^ 2 * if r ≤ 1.4 then ∑ k, D f i k (L r) ^ 2 - (8 / r + W r) * f (L r) ^ 2 else 0
 split_ifs
 --> h✝ : r ≤ 1.4  ⊢ … = r ^ 2 * (∑ k, D f i k (L r) ^ 2 - (8 / r + W r) * f (L r) ^ 2)
 · field_simp
 --> h✝ : ¬r ≤ 1.4  ⊢ 0 = r ^ 2 * 0
 · simp
lemma ovm {a b r s : ℝ} (ha : 0<a) (hb : 0<b) (h : 0 ≤ r) (k : r ≤ s) : ov a b s ≤ ov a b r := by
 simp only [ov,neg_mul]; gcongr
lemma g0 (i) : 0 ≤ gr i := by unfold gr; positivity
lemma grid {r : ℝ} (h : 0<r) : ∃ i, gr i<r ∧ r ≤ gr (i+1) := by
 obtain ⟨i,e⟩ := Nat.exists_eq_succ_of_ne_zero (Nat.ceil_pos.2 (show 0<r*20000 by positivity)).ne'
 --> i : ℕ;  e : ⌈r * 20000⌉₊ = i.succ
 have := (Nat.ceil_eq_iff (by simp)).1 e
 --> this : ↑(i.succ - 1) < r * 20000 ∧ r * 20000 ≤ ↑i.succ
 simp at this
 --> this : ↑i < r * 20000 ∧ r * 20000 ≤ ↑i + 1
 use i; simp only [gr]; push_cast; /-> ⊢ ↑i / 20000 < r ∧ r ≤ (↑i + 1) / 20000 -/ constructor <;> linarith
lemma glt {i j} (h : gr i<gr j) : i<j := by
 unfold gr at h; /-> h : ↑i / 20000 < ↑j / 20000 -/ exact_mod_cast (by linarith : (i:ℝ)<j)
lemma um (F : Facts) {r s} (h : 0 ≤ r) (l : r ≤ s) : uu s ≤ uu r := Finset.sum_le_sum fun k hk => by
 --> ⊢ lw k * lm k * ov (la k) (lb k) s ≤ lw k * lm k * ov (la k) (lb k) r
 obtain ⟨a,b,c,d⟩ := F.1 k (by simpa using hk)
 --> a : 0 < la k;  b : 0 < lb k;  c : 0 < lw k;  d : 0 < lm k
 exact mul_le_mul_of_nonneg_left (ovm a b h l) (by positivity)
lemma wl (F : Facts) {r} (h : 0<r) : ww r ≤ 1/r := by
 by_cases q : r ≤ 100
 --> q : r ≤ 100
 · obtain ⟨i,a,b⟩ := grid h
   --> i : ℕ;  a : gr i < r;  b : r ≤ gr (i + 1)
   have := (F.2.1 i (glt (a.trans_le (by norm_num [gr,q])))).1
   --> this : ww (gr i) * gr (i + 1) ≤ 1
   refine le_trans (Finset.sum_le_sum fun k hk => ?_) (((le_div_iff₀ (h.trans_le b)).2 this).trans (one_div_le_one_div_of_le h b))
   --> k : ℕ;  hk : k ∈ Finset.range 4  ⊢ lw k * ov (la k) (la k) r ≤ lw k * ov (la k) (la k) (gr i)
   obtain ⟨p,_,c,_⟩ := F.1 k (by simpa using hk)
   --> p : 0 < la k;  left✝ : 0 < lb k;  c : 0 < lw k;  right✝ : 0 < lm k
   exact mul_le_mul_of_nonneg_left (ovm p p (g0 i) a.le) c.le
 --> q : ¬r ≤ 100
 · refine le_trans ?_ ((div_le_div_of_nonneg_right (F.2.2.1.trans (not_le.1 q).le) (sq_nonneg r)).trans_eq (by field_simp))
   --> ⊢ ww r ≤ (∑ k ∈ Finset.range 4, lw k * √(π / (la k + la k)) ^ 3 / (la k * la k / (la k + la k))) / r ^ 2
   rw [Finset.sum_div]; refine Finset.sum_le_sum fun k hk => ?_
   --> k : ℕ;  hk : k ∈ Finset.range 4
   --> ⊢ lw k * ov (la k) (la k) r ≤ lw k * √(π / (la k + la k)) ^ 3 / (la k * la k / (la k + la k)) / r ^ 2
   obtain ⟨p,_,c,_⟩ := F.1 k (by simpa using hk)
   --> p : 0 < la k;  left✝ : 0 < lb k;  c : 0 < lw k;  right✝ : 0 < lm k
   rw [ov,neg_mul,exp_neg,←mul_assoc,←div_eq_mul_inv,div_div]
   --> ⊢ lw k * √(π / (la k + la k)) ^ 3 / rexp (la k * la k / (la k + la k) * r ^ 2) ≤ lw k * √(π / (la k + la k)) ^ 3 / (la k * la k / (la k + la k) * r ^ 2)
   exact div_le_div_of_nonneg_left (by positivity) (by positivity) (le_trans (by linarith) (add_one_le_exp _))
lemma vl (F : Facts) {j r} (j0 : 1 ≤ j) (j1 : j ≤ 56000) (h : gr j ≤ r) : ell (j-1) ≤ uu r-4/r ∧ ell j ≤ uu r-4/r := by
 have m (a b) (l : a ≤ b) : b ≤ 2000000 → ell a ≤ ell b := by
  induction b,l using Nat.le_induction with
  --> ⊢ a ≤ 2000000 → ell a ≤ ell a
  | base => simp
  --> n : ℕ;  hmn✝ : a ≤ n;  ih : n ≤ 2000000 → ell a ≤ ell n  ⊢ n + 1 ≤ 2000000 → ell a ≤ ell (n + 1)
  | succ n _ ih => exact fun k => (ih (by omega)).trans (F.2.1 n (by omega)).2
 suffices k : ell j ≤ uu r-4/r from ⟨(m _ _ (by omega) (by omega)).trans k,k⟩
 --> ⊢ ell j ≤ uu r - 4 / r
 have r0 := (g0 j).trans h
 --> r0 : 0 ≤ r
 by_cases q : r<100
 --> q : r < 100
 · have a : j ≤ ⌊r*20000⌋₊ := Nat.le_floor (by unfold gr at h; /-> h : ↑j / 20000 ≤ r  ⊢ ↑j ≤ r * 20000 -/ linarith)
   obtain ⟨i,e⟩ : ∃ i, ⌊r*20000⌋₊=i+1 := Nat.exists_eq_succ_of_ne_zero (by omega)
   obtain ⟨b,c⟩ := (Nat.floor_eq_iff (by positivity)).1 e
   --> b : ↑(i + 1) ≤ r * 20000;  c : r * 20000 < ↑(i + 1) + 1
   have b : gr (i+1) ≤ r := by unfold gr; /-> ⊢ ↑(i + 1) / 20000 ≤ r -/ linarith
   have n : i+1<2000000 := glt (b.trans_lt (by norm_num [gr,q]))
   refine (m j (i+1) (by omega) n.le).trans ((F.2.2.2.1 i (by omega)).trans (sub_le_sub (um F r0 (by unfold gr; push_cast at *; linarith)) (div_le_div_of_nonneg_left (by norm_num) (by unfold gr; positivity) b)))
 --> q : ¬r < 100
 · have : 0 ≤ uu r := Finset.sum_nonneg fun k hk => by
    --> k : ℕ;  hk : k ∈ Finset.range 4  ⊢ 0 ≤ lw k * lm k * ov (la k) (lb k) r
    obtain ⟨a,b,c,d⟩ := F.1 k (by simpa using hk)
    --> a : 0 < la k;  b : 0 < lb k;  c : 0 < lw k;  d : 0 < lm k
    unfold ov; /-> ⊢ 0 ≤ lw k * lm k * (√(π / (la k + lb k)) ^ 3 * rexp (-(la k * lb k / (la k + lb k)) * r ^ 2)) -/ positivity
   have : 4/r ≤ 0.04 := by rw [div_le_iff₀] <;> linarith
   linarith [m j 2000000 (by omega) le_rfl,F.2.2.2.2.1.1]
lemma cellW {a b r} (h : 0 ≤ a) (k : a ≤ r) (l : r ≤ b) : cell a b ≤ W r := by
 have m (c : ℝ) (n : ℕ) : min (c*a^n) (c*b^n) ≤ c*r^n ∧ c*r^n ≤ max (c*a^n) (c*b^n) := by
  have := pow_le_pow_left₀ h k n
  --> this : a ^ n ≤ r ^ n
  have := pow_le_pow_left₀ (h.trans k) l n
  --> this : r ^ n ≤ b ^ n
  rw [min_le_iff,le_max_iff]
  --> ⊢ (c * a ^ n ≤ c * r ^ n ∨ c * b ^ n ≤ c * r ^ n) ∧ (c * r ^ n ≤ c * a ^ n ∨ c * r ^ n ≤ c * b ^ n)
  rcases le_total 0 c with q|q
  --> q : 0 ≤ c
  · exact ⟨.inl (by nlinarith),.inr (by nlinarith)⟩
  --> q : c ≤ 0
  · exact ⟨.inr (by nlinarith),.inl (by nlinarith)⟩
 refine sub_le_sub (Finset.sum_le_sum fun _ _ => (m _ _).1) ?_
 --> ⊢ pp r ^ 2 ≤ max |4 + ∑ k ∈ Finset.range 10, min (pc k * a ^ (pk k + 1)) (pc k * b ^ (pk k + 1))| |4 + ∑ k ∈ Finset.range 10, max (pc k * a ^ (pk k + 1)) (pc k * b ^ (pk k + 1))| ^ 2
 rw [←sq_abs]
 --> ⊢ |pp r| ^ 2 ≤ …
 exact pow_le_pow_left₀ (abs_nonneg _) (abs_le_max_abs_abs (add_le_add le_rfl (Finset.sum_le_sum fun _ _ => (m _ _).1)) (add_le_add le_rfl (Finset.sum_le_sum fun _ _ => (m _ _).2))) 2
lemma oneb (F : Facts) {r s K t : ℝ} (hr : 0<r) (hs : 0<s) (h : 2.8 ≤ r+s) (n : r≠1.4) (k : 0 ≤ K) (ht : 0 ≤ t) : (Y r K t+Y s K t)/2+ee 0*t ≤ K/2+(uu r+uu s-4/r-4/s)*t := by
 have m {r s : ℝ} (hr : 0<r) (q : r ≤ 1.4) (h : 2.8 ≤ r+s) : ee 0 ≤ (8/r+W r)/2+uu r+uu s-4/r-4/s := by
  obtain ⟨i,a,b⟩ := grid hr
  --> i : ℕ;  a : gr i < r;  b : r ≤ gr (i + 1)
  have n : i<28000 := glt (a.trans_le (by norm_num [gr]; /-> ⊢ r ≤ 7 / 5 -/ linarith))
  have v := vl F (j:=55999-i) (r:=s) (by omega) (by omega) (by unfold gr at *; rw [Nat.cast_sub (by omega)]; push_cast at *; /-> a : ↑i / 20000 < r;  b : r ≤ (↑i + 1) / 20000  ⊢ (55999 - ↑i) / 20000 ≤ s -/ linarith)
  --> v : ell (55999 - i - 1) ≤ uu s - 4 / s ∧ ell (55999 - i) ≤ uu s - 4 / s
  linear_combination v.2+F.2.2.2.2.2.1 i n+um F hr.le b+cellW (g0 i) a.le b/2
 unfold Y; split_ifs with a b b
 --> a : r ≤ 1.4;  b : s ≤ 1.4
 --> ⊢ (K - (8 / r + W r) * t + (K - (8 / s + W s) * t)) / 2 + ee 0 * t ≤ K / 2 + (uu r + uu s - 4 / r - 4 / s) * t
 · exact (n (by linarith)).elim
 --> a : r ≤ 1.4;  b : ¬s ≤ 1.4
 --> ⊢ (K - (8 / r + W r) * t + 0) / 2 + ee 0 * t ≤ K / 2 + (uu r + uu s - 4 / r - 4 / s) * t
 · linarith [mul_le_mul_of_nonneg_right (m hr a h) ht]
 --> a : ¬r ≤ 1.4;  b : s ≤ 1.4
 --> ⊢ (0 + (K - (8 / s + W s) * t)) / 2 + ee 0 * t ≤ K / 2 + (uu r + uu s - 4 / r - 4 / s) * t
 · linarith [mul_le_mul_of_nonneg_right (m (s:=r) hs b (by linarith)) ht]
 --> a : ¬r ≤ 1.4;  b : ¬s ≤ 1.4  ⊢ (0 + 0) / 2 + ee 0 * t ≤ K / 2 + (uu r + uu s - 4 / r - 4 / s) * t
 · have u := vl F (j:=28000) (r:=r) (by omega) (by omega) (by norm_num [gr]; /-> ⊢ 7 / 5 ≤ r -/ linarith)
   --> u : ell (28000 - 1) ≤ uu r - 4 / r ∧ ell 28000 ≤ uu r - 4 / r
   have v := vl F (j:=28000) (r:=s) (by omega) (by omega) (by norm_num [gr]; /-> ⊢ 7 / 5 ≤ s -/ linarith)
   --> v : ell (28000 - 1) ≤ uu s - 4 / s ∧ ell 28000 ≤ uu s - 4 / s
   have : ee 0 ≤ uu r+uu s-4/r-4/s := by linarith [F.2.2.2.2.1.2.1,u.2,v.2]
   linarith [mul_le_mul_of_nonneg_right this ht]
lemma Z28 : ‖Z (-1.4)-Z 1.4‖=2.8 := by norm_num [ZZ]
lemma ons (F : Facts) (x : X) (A B : Space) : (∑ i, (uu ‖x i-A‖+uu ‖x i-B‖)) ≤ cc ‖A-B‖+∑ i, ∑ j, if j< i then ww ‖x i-x j‖ else 0 := by
 simp only [Fin.sum_univ_six,Fin.reduceLT,lt_self_iff_false,if_true,if_false,add_zero,zero_add,uu,ww,cc,←Finset.sum_add_distrib]
 refine Finset.sum_le_sum fun k hk => ?_
 --> k : ℕ;  hk : k ∈ Finset.range 4  ⊢ (long)
 obtain ⟨a,b,c,d⟩ := F.1 k (by simpa using hk)
 --> a : 0 < la k;  b : 0 < lb k;  c : 0 < lw k;  d : 0 < lm k  ⊢ (long)
 have p := OI (add_pos a a); have q := OI (add_pos a b); have r := OI (add_pos b b)
 --> p : ∀ (A B : Space), HI (fun x => G (la k) A x * G (la k) B x) (ov (la k) (la k) ‖A - B‖)
 --> q : ∀ (A B : Space), HI (fun x => G (la k) A x * G (lb k) B x) (ov (la k) (lb k) ‖A - B‖)
 --> r : ∀ (A B : Space), HI (fun x => G (lb k) A x * G (lb k) B x) (ov (lb k) (lb k) ‖A - B‖)  ⊢ (long)
 have H := (HI.sum .univ fun i _ => (HI.sum .univ fun j _ => p (x (max i j)) (x (min i j))).add (((q (x i) A).add (q (x i) B)).mul (-2*lm k))).add ((((r A A).add (r B B)).add ((r A B).mul 2)).mul (lm k^2))
 have H := H.to (g:=fun y => ((∑ i, G (la k) (x i) y)-lm k*(G (lb k) A y+G (lb k) B y))^2) (fun y => by simp [Fin.sum_univ_six]; ring) rfl
 --> H : HI (fun y => (∑ i, G (la k) (x i) y - lm k * (G (lb k) A y + G (lb k) B y)) ^ 2) (∑ i, (∑ i_1, ov (la k) (la k) ‖x (max i i_1) - x (min i i_1)‖ + -2 * lm k * (ov (la k) (lb k) ‖x i - A‖ + ov (la k) (lb k) ‖x i - B‖)) + lm k ^ 2 * (ov (lb k) (lb k) ‖A - A‖ + ov (lb k) (lb k) ‖B - B‖ + 2 * ov (lb k) (lb k) ‖A - B‖))
 --> ⊢ (long)
 have := mul_nonneg c.le ((integral_nonneg fun _ => sq_nonneg _).trans_eq H.2)
 --> this : 0 ≤ lw k * (∑ i, (∑ i_1, ov (la k) (la k) ‖x (max i i_1) - x (min i i_1)‖ + -2 * lm k * (ov (la k) (lb k) ‖x i - A‖ + ov (la k) (lb k) ‖x i - B‖)) + lm k ^ 2 * (ov (lb k) (lb k) ‖A - A‖ + ov (lb k) (lb k) ‖B - B‖ + 2 * ov (lb k) (lb k) ‖A - B‖))
 --> ⊢ (long)
 simp only [Fin.sum_univ_six,max_def,min_def,Fin.reduceLE,le_refl,if_true,if_false,sub_self,norm_zero] at this
 linarith
lemma sing {f g r : X → ℝ} (c : Continuous f) (s : HasCompactSupport f) (cg : Continuous g) (p : ∀ x, 0<g x) (h : Integrable fun x => g x/r x) : Integrable fun x => f x^2/r x := by
 refine (bm (b:=fun x => f x*(f x/g x)) h (c.mul (c.div cg fun x => (p x).ne')) s.mul_right).congr (.of_forall fun x => ?_)
 --> x : X  ⊢ (fun x => f x * (f x / g x) * (g x / r x)) x = (fun x => f x ^ 2 / r x) x
 have := p x; dsimp; /-> this : 0 < g x  ⊢ f x * (f x / g x) * (g x / r x) = f x ^ 2 / r x -/ field_simp
lemma lower (F : Facts) {f} (h : states.IsState f) : 6*ee 0-cc 2.8+40/7 ≤ states.energy f := by
 obtain ⟨h,s,_,n⟩ := h
 --> h : ContDiff ℝ (↑⊤) f;  s : HasCompactSupport f;  left✝ : states.Allowed f
 --> n : ∫ (x : Fin 6 → Space), f x ^ 2 = 1
 have c := h.continuous
 --> c : Continuous f
 have i1 (i A) : Integrable fun x : X => f x^2/‖x i-A‖ := by
  have := (P1 (fun _ => NI one_pos 0) (C1 one_pos 0 A) i).1
  --> this : Integrable (fun x => NG 1 0 (x i) / ‖x i - A‖ * ∏ k, if k = i then 1 else NG 1 0 (x k)) volume
  simp only [div_mul_eq_mul_div,Finset.prod_ite] at this
  --> this : Integrable (fun x => NG 1 0 (x i) * ((∏ x with x = i, 1) * ∏ x_1 with ¬x_1 = i, NG 1 0 (x x_1)) / ‖x i - A‖) volume
  exact sing c s (by unfold NG G; fun_prop) (fun _ => by unfold NG G; positivity) this
 have i2 (i j : Fin 6) : Integrable fun x : X => if j< i then f x^2/‖x i-x j‖ else 0 := by
  split_ifs with q
  --> q : j < i  ⊢ Integrable (fun x => f x ^ 2 / ‖x i - x j‖) volume
  · have := (P2 (fun _ => NI one_pos 0) (C2 one_pos one_pos 0 0) i j q.ne).1
    --> this : Integrable (fun x => NG 1 0 (x i, x j).1 * NG 1 0 (x i, x j).2 / ‖(x i, x j).1 - (x i, x j).2‖ * ∏ k, if k = i ∨ k = j then 1 else NG 1 0 (x k)) volume
    simp only [div_mul_eq_mul_div,Finset.prod_ite] at this
    --> this : Integrable (fun x => NG 1 0 (x i) * NG 1 0 (x j) * ((∏ x with x = i ∨ x = j, 1) * ∏ x_1 with ¬(x_1 = i ∨ x_1 = j), NG 1 0 (x x_1)) / ‖x i - x j‖) volume
    exact sing c s (by unfold NG G; fun_prop) (fun _ => by unfold NG G; positivity) this
  --> q : ¬j < i  ⊢ Integrable (fun x => 0) volume
  · simp
 have N : HI (fun x => f x^2) 1 := .of n one_pos
 have k (i) : Integrable fun x => ∑ k, D f i k x^2 := integrable_finset_sum _ fun k _ => by simpa using sqI (Dc h i k) (Ds s i k) (continuous_const (y:=1))
 have y (i A) : Integrable fun x : X => Y ‖x i-A‖ (∑ k, D f i k x^2) (f x^2) := by
  refine ((((k i).sub ((i1 i A).const_mul 8)).sub (sqI c s (g:=fun x => W ‖x i-A‖) (by unfold W pp; fun_prop))).indicator (s:={x : X | ‖x i-A‖ ≤ 1.4}) (measurableSet_le (by fun_prop) (by fun_prop))).congr (.of_forall fun x => ?_)
  --> x : X
  --> ⊢ {x | ‖x i - A‖ ≤ 1.4}.indicator (((fun x => ∑ k, D f i k x ^ 2) - fun x => 8 * (f x ^ 2 / ‖x i - A‖)) - fun x => W ‖x i - A‖ * f x ^ 2) x = … x
  simp only [Set.indicator,Y,Set.mem_setOf_eq,Pi.sub_apply]; /-> ⊢ (if ‖x i - A‖ ≤ 1.4 then ∑ k, D f i k x ^ 2 - 8 * (f x ^ 2 / ‖x i - A‖) - W ‖x i - A‖ * f x ^ 2 else 0) = if ‖x i - A‖ ≤ 1.4 then ∑ k, D f i k x ^ 2 - (8 / ‖x i - A‖ + W ‖x i - A‖) * f x ^ 2 else 0 -/ split_ifs <;> ring
 have L := ((HI.sum .univ fun i _ => (hi (y i (Z (-1.4)))).add (hi (y i (Z 1.4)))).mul (1/2)).add (N.mul (6*ee 0-cc 2.8+40/7))
 --> L : HI (fun x => 1 / 2 * ∑ i, (Y ‖x i - Z (-1.4)‖ (∑ k, D f i k x ^ 2) (f x ^ 2) + Y ‖x i - Z 1.4‖ (∑ k, D f i k x ^ 2) (f x ^ 2)) + (6 * ee 0 - cc 2.8 + 40 / 7) * f x ^ 2) (1 / 2 * ∑ i, ((∫ (x : X), Y ‖x i - Z (-1.4)‖ (∑ k, D f i k x ^ 2) (f x ^ 2)) + ∫ (x : X), Y ‖x i - Z 1.4‖ (∑ k, D f i k x ^ 2) (f x ^ 2)) + (6 * ee 0 - cc 2.8 + 40 / 7) * 1)
 have R := (HI.sum .univ fun i _ => (((hi (k i)).mul (1/2)).add (HI.sum .univ fun j _ => hi (i2 i j))).add (((hi (i1 i (Z (-1.4)))).add (hi (i1 i (Z 1.4)))).mul (-4))).add (N.mul (40/7))
 --> R : HI (fun x => ∑ i, ((1 / 2 * ∑ k, D f i k x ^ 2 + ∑ i_1, if i_1 < i then f x ^ 2 / ‖x i - x i_1‖ else 0) + -4 * (f x ^ 2 / ‖x i - Z (-1.4)‖ + f x ^ 2 / ‖x i - Z 1.4‖)) + 40 / 7 * f x ^ 2) (∑ i, (((1 / 2 * ∫ (x : X), ∑ k, D f i k x ^ 2) + ∑ i_1, ∫ (x : X), if i_1 < i then f x ^ 2 / ‖x i - x i_1‖ else 0) + -4 * ((∫ (x : X), f x ^ 2 / ‖x i - Z (-1.4)‖) + ∫ (x : X), f x ^ 2 / ‖x i - Z 1.4‖)) + 40 / 7 * 1)
 rw [en]
 --> ⊢ 6 * ee 0 - cc 2.8 + 40 / 7 ≤ ∫ (x : X), ∑ i, ∑ k, D f i k x ^ 2 / 2 + V x * f x ^ 2
 refine le_trans ?_ (L.2.ge.trans (integral_mono_ae L.1 (R.to (fun x => by simp [V,Fin.sum_univ_six,Fin.sum_univ_three]; ring) rfl).1 ?_))
 --> ⊢ 6 * ee 0 - cc 2.8 + 40 / 7 ≤ 1 / 2 * ∑ i, ((∫ (x : X), Y ‖x i - Z (-1.4)‖ (∑ k, D f i k x ^ 2) (f x ^ 2)) + ∫ (x : X), Y ‖x i - Z 1.4‖ (∑ k, D f i k x ^ 2) (f x ^ 2)) + (6 * ee 0 - cc 2.8 + 40 / 7) * 1
 · rw [mul_one]; have b := ballI F.2.2.2.2.1.2.2 h
   --> b : ∀ (i : Fin 6) (c : Space), 0 ≤ ∫ (x : X), Y ‖x i - c‖ (∑ k, D f i k x ^ 2) (f x ^ 2)
   --> ⊢ 6 * ee 0 - cc 2.8 + 40 / 7 ≤ … + (6 * ee 0 - cc 2.8 + 40 / 7)
   exact le_add_of_nonneg_left (mul_nonneg (by norm_num) (Finset.sum_nonneg fun i _ => add_nonneg (b _ _) (b _ _)))
 --> ⊢ (fun x => 1 / 2 * ∑ i, (Y ‖x i - Z (-1.4)‖ (∑ k, D f i k x ^ 2) (f x ^ 2) + Y ‖x i - Z 1.4‖ (∑ k, D f i k x ^ 2) (f x ^ 2)) + (6 * ee 0 - cc 2.8 + 40 / 7) * f x ^ 2) ≤ᵐ[volume] fun x => …
 have a (A : Space) (r : ℝ) : ∀ᵐ x : X, ∀ i, ‖x i-A‖≠r := ae_all_iff.2 fun i => by
  --> A : Space;  r : ℝ;  i : Fin 6  ⊢ ∀ᵐ (a : X), ‖a i - A‖ ≠ r
  have := measure_eq_zero_iff_ae_notMem.1 (Measure.addHaar_sphere volume A r)
  --> this : ∀ᵐ (a : Space), a ∉ Metric.sphere A r
  simp only [mem_sphere_iff_norm] at this
  --> this : ∀ᵐ (a : Space), ¬‖a - A‖ = r
  exact (Measure.tendsto_eval_ae_ae (μ:=fun _ : Fin 6 => (volume : Measure Space)) (i:=i)).eventually this
 have b : ∀ᵐ x : X, ∀ i j, j< i → x i-x j≠0 := by
  simp only [ae_all_iff]; intro i j q
  --> i j : Fin 6;  q : j < i  ⊢ ∀ᵐ (a : X), a i - a j ≠ 0
  refine measure_eq_zero_iff_ae_notMem.1 (Measure.addHaar_submodule volume (LinearMap.ker ((LinearMap.proj i : X →ₗ[ℝ] Space)-LinearMap.proj j)) fun e => ?_)
  --> e : (LinearMap.proj i - LinearMap.proj j).ker = ⊤  ⊢ False
  have := Submodule.eq_top_iff'.1 e (Pi.single i (EuclideanSpace.single 0 1))
  --> this : Pi.single i (EuclideanSpace.single 0 1) ∈ (LinearMap.proj i - LinearMap.proj j).ker
  simp [q.ne] at this
 filter_upwards [a (Z (-1.4)) 0,a (Z 1.4) 0,a (Z (-1.4)) 1.4,b] with x a1 a2 a3 b
 --> x : X;  a1 : ∀ (i : Fin 6), ‖x i - Z (-1.4)‖ ≠ 0;  a2 : ∀ (i : Fin 6), ‖x i - Z 1.4‖ ≠ 0
 --> a3 : ∀ (i : Fin 6), ‖x i - Z (-1.4)‖ ≠ 1.4;  b : ∀ (i j : Fin 6), j < i → x i - x j ≠ 0
 --> ⊢ 1 / 2 * ∑ i, (Y ‖x i - Z (-1.4)‖ (∑ k, D f i k x ^ 2) (f x ^ 2) + Y ‖x i - Z 1.4‖ (∑ k, D f i k x ^ 2) (f x ^ 2)) + (6 * ee 0 - cc 2.8 + 40 / 7) * f x ^ 2 ≤ ∑ i, ∑ k, D f i k x ^ 2 / 2 + V x * f x ^ 2
 have u := Finset.sum_le_sum (s:=.univ) fun i _ => oneb F (K:=∑ k, D f i k x^2) ((norm_nonneg _).lt_of_ne' (a1 i)) ((norm_nonneg _).lt_of_ne' (a2 i)) (by rw [←Z28,norm_sub_rev (x i)]; exact norm_sub_le_norm_sub_add_norm_sub _ _ _) (a3 i) (by positivity) (sq_nonneg (f x))
 --> u : ∑ i, ((Y ‖x i - Z (-1.4)‖ (∑ k, D f i k x ^ 2) (f x ^ 2) + Y ‖x i - Z 1.4‖ (∑ k, D f i k x ^ 2) (f x ^ 2)) / 2 + ee 0 * f x ^ 2) ≤ ∑ i, ((∑ k, D f i k x ^ 2) / 2 + (uu ‖x i - Z (-1.4)‖ + uu ‖x i - Z 1.4‖ - 4 / ‖x i - Z (-1.4)‖ - 4 / ‖x i - Z 1.4‖) * f x ^ 2)
 have v : _  ≤  cc 2.8+∑ i, ∑ j, if j< i then 1/‖x i-x j‖ else 0 := (ons F x (Z (-1.4)) (Z 1.4)).trans (by
  --> ⊢ (cc ‖Z (-1.4) - Z 1.4‖ + ∑ i, ∑ j, if j < i then ww ‖x i - x j‖ else 0) ≤ cc 2.8 + ∑ i, ∑ j, if j < i then 1 / ‖x i - x j‖ else 0
  rw [Z28]; refine add_le_add le_rfl (Finset.sum_le_sum fun i _ => Finset.sum_le_sum fun j _ => ?_)
  --> i : Fin 6;  x✝¹ : i ∈ Finset.univ;  j : Fin 6;  x✝ : j ∈ Finset.univ
  --> ⊢ (if j < i then ww ‖x i - x j‖ else 0) ≤ if j < i then 1 / ‖x i - x j‖ else 0
  split_ifs with q
  --> q : j < i  ⊢ ww ‖x i - x j‖ ≤ 1 / ‖x i - x j‖
  exacts [wl F (norm_pos_iff.2 (b i j q)),le_rfl])
 --> v : ∑ i, (uu ‖x i - Z (-1.4)‖ + uu ‖x i - Z 1.4‖) ≤ cc 2.8 + ∑ i, ∑ j, if j < i then 1 / ‖x i - x j‖ else 0
 have v := mul_le_mul_of_nonneg_right v (sq_nonneg (f x))
 --> v : (∑ i, …) * f x ^ 2 ≤ (cc 2.8 + …) * f x ^ 2
 simp only [V,Finset.sum_add_distrib,Finset.sum_sub_distrib,←Finset.sum_mul,←Finset.sum_div,Finset.sum_const,Finset.card_fin,nsmul_eq_mul,Nat.cast_ofNat] at u v ⊢
 --> u : (∑ x_1, Y ‖x x_1 - Z (-1.4)‖ (∑ k, D f x_1 k x ^ 2) (f x ^ 2) + ∑ x_1, Y ‖x x_1 - Z 1.4‖ (∑ k, D f x_1 k x ^ 2) (f x ^ 2)) / 2 + 6 * ee 0 * f x ^ 2 ≤ (∑ i, ∑ k, D f i k x ^ 2) / 2 + (∑ x_1, uu ‖x x_1 - Z (-1.4)‖ + ∑ x_1, uu ‖x x_1 - Z 1.4‖ - ∑ x_1, 4 / ‖x x_1 - Z (-1.4)‖ - ∑ x_1, 4 / ‖x x_1 - Z 1.4‖) * f x ^ 2
 --> v : (∑ x_1, uu ‖x x_1 - Z (-1.4)‖ + ∑ x_1, uu ‖x x_1 - Z 1.4‖) * f x ^ 2 ≤ …
 --> ⊢ 1 / 2 * (∑ x_1, Y ‖x x_1 - Z (-1.4)‖ (∑ k, D f x_1 k x ^ 2) (f x ^ 2) + ∑ x_1, Y ‖x x_1 - Z 1.4‖ (∑ k, D f x_1 k x ^ 2) (f x ^ 2)) + … ≤ (∑ i, ∑ i_1, D f i i_1 x ^ 2) / 2 + (40 / 7 + ((∑ x_1, ∑ j, if j < x_1 then 1 / ‖x x_1 - x j‖ else 0) - ∑ x_1, 4 / ‖x x_1 - Z (-1.4)‖ - ∑ x_1, 4 / ‖x x_1 - Z 1.4‖)) * f x ^ 2
 linarith
def orb (a : ℕ) (x : Space) := ∑ p ∈ Finset.range 18, co a p*G (al p) (Z (ze p)) x
def dor (a : ℕ) (k : Fin 3) (x : Space) := ∑ p ∈ Finset.range 18, co a p*G (al p) (Z (ze p)) x*(-2*al p*(x-Z (ze p)) k)
@[fun_prop] lemma orbS (a) : ContDiff ℝ (⊤:ℕ∞) (orb a) := ContDiff.sum fun _ _ => contDiff_const.mul (contDiff_const.mul ((contDiff_id.sub contDiff_const).norm_sq ℝ)).exp
lemma orbD (a k x) : fderiv ℝ (orb a) x (EuclideanSpace.single k 1)=dor a k x := by
 have : HasFDerivAt (orb a) _ x := HasFDerivAt.fun_sum (u:=Finset.range 18) fun p _ => ((((hasFDerivAt_id x).sub_const (Z (ze p))).norm_sq.const_mul (-al p)).exp).const_mul (co a p)
 --> this : HasFDerivAt (orb a) (∑ i ∈ Finset.range 18, co a i • rexp (-al i * ‖id x - Z (ze i)‖ ^ 2) • -al i • 2 • (innerSL ℝ) (id x - Z (ze i)) ∘SL ContinuousLinearMap.id ℝ Space) x
 rw [this.fderiv,ContinuousLinearMap.sum_apply]; refine Finset.sum_congr rfl fun p _ => ?_
 --> p : ℕ;  x✝ : p ∈ Finset.range 18
 --> ⊢ (co a p • rexp (-al p * ‖id x - Z (ze p)‖ ^ 2) • -al p • 2 • (innerSL ℝ) (id x - Z (ze p)) ∘SL ContinuousLinearMap.id ℝ Space) (EuclideanSpace.single k 1) = co a p * G (al p) (Z (ze p)) x * (-2 * al p * (x - Z (ze p)).ofLp k)
 simp [G,EuclideanSpace.inner_single_right]; /-> ⊢ co a p * (rexp (-(al p * ‖x - Z (ze p)‖ ^ 2)) * (al p * (2 * (x.ofLp k - (Z (ze p)).ofLp k)))) = co a p * rexp (-(al p * ‖x - Z (ze p)‖ ^ 2)) * (2 * al p * (x.ofLp k - (Z (ze p)).ofLp k)) -/ ring
section
variable (F : Facts)
include F
lemma ap {p q} (h : p∈Finset.range 18) (k : q∈Finset.range 18) : 0<al p+al q := add_pos (F.2.2.2.2.2.2.2.1 p (by simpa using h)) (F.2.2.2.2.2.2.2.1 q (by simpa using k))
lemma pq (a b x) {p q} (h : p∈Finset.range 18) (k : q∈Finset.range 18) : co a p*G (al p) (Z (ze p)) x*(co b q*G (al q) (Z (ze q)) x)=de a b p q*NG (al p+al q) (Z (ce p q)) x := by
 rw [mul_mul_mul_comm,GG (ap F h k),←mul_assoc]; congr 1
 --> ⊢ co a p * co b q * ov (al p) (al q) ‖Z (ze p) - Z (ze q)‖ = de a b p q
 · simp only [de,ov,ZZ,sq_abs]
 --> ⊢ NG (al p + al q) ((al p + al q)⁻¹ • (al p • Z (ze p) + al q • Z (ze q))) x = NG (al p + al q) (Z (ce p q)) x
 · congr 1; ext i; fin_cases i <;> simp [Z,ce]; /-> ⊢ (al p + al q)⁻¹ * (al p * ze p) + (al p + al q)⁻¹ * (al q * ze q) = (al p * ze p + al q * ze q) / (al p + al q) -/ ring
lemma oo (a b x) : orb a x*orb b x=∑ p ∈ Finset.range 18, ∑ q ∈ Finset.range 18, de a b p q*NG (al p+al q) (Z (ce p q)) x := by
 rw [orb,orb,Finset.sum_mul_sum]; /-> ⊢ ∑ i ∈ Finset.range 18, ∑ j ∈ Finset.range 18, co a i * G (al i) (Z (ze i)) x * (co b j * G (al j) (Z (ze j)) x) = … -/ exact Finset.sum_congr rfl fun p h => Finset.sum_congr rfl fun q k => pq F a b x h k
lemma oS (a b) : HI (fun x => orb a x*orb b x) (s1 a b) :=
 (HI.sum _ fun p h => HI.sum _ fun q k => (NI (ap F h k) (Z (ce p q))).mul (de a b p q)).to (oo F a b) (by simp [s1])
lemma oV (a b z) : HI (fun x => orb a x*orb b x/‖x-Z z‖) (v1 a b z) :=
 (HI.sum _ fun p h => HI.sum _ fun q k => (C1 (ap F h k) (Z (ce p q)) (Z z)).mul (de a b p q)).to (fun x => by rw [oo F]; simp only [Finset.sum_div,mul_div_assoc]) (by simp only [v1,jj,ZZ,sq_abs])
lemma oW (a b c d) : HI (fun z : Space × Space => (orb a z.1*orb b z.1)*(orb c z.2*orb d z.2)/‖z.1-z.2‖) (v2 a b c d) := by
 refine (HI.sum _ fun p h => HI.sum _ fun q k => HI.sum _ fun r l => HI.sum _ fun s m => (C2 (ap F h k) (ap F l m) (Z (ce p q)) (Z (ce r s))).mul (de a b p q*de c d r s)).to (fun x => ?_) (by simp only [v2,er,jj,ZZ,sq_abs])
 --> x : Space × Space
 --> ⊢ orb a x.1 * orb b x.1 * (orb c x.2 * orb d x.2) / ‖x.1 - x.2‖ = ∑ i ∈ Finset.range 18, ∑ i_1 ∈ Finset.range 18, ∑ i_2 ∈ Finset.range 18, ∑ i_3 ∈ Finset.range 18, de a b i i_1 * de c d i_2 i_3 * (NG (al i + al i_1) (Z (ce i i_1)) x.1 * NG (al i_2 + al i_3) (Z (ce i_2 i_3)) x.2 / ‖x.1 - x.2‖)
 rw [oo F,oo F]; simp only [Finset.sum_mul]; simp only [Finset.mul_sum,Finset.sum_div]
 --> ⊢ ∑ x_1 ∈ Finset.range 18, ∑ x_2 ∈ Finset.range 18, ∑ x_3 ∈ Finset.range 18, ∑ i ∈ Finset.range 18, de a b x_1 x_2 * NG (al x_1 + al x_2) (Z (ce x_1 x_2)) x.1 * (de c d x_3 i * NG (al x_3 + al i) (Z (ce x_3 i)) x.2) / ‖x.1 - x.2‖ = …
 iterate 4 refine Finset.sum_congr rfl fun _ _ => ?_
 --> x✝⁶ : x✝⁷ ∈ Finset.range 18;  x✝⁴ : x✝⁵ ∈ Finset.range 18;  x✝² : x✝³ ∈ Finset.range 18
 --> x✝ : x✝¹ ∈ Finset.range 18
 --> ⊢ de a b x✝⁷ x✝⁵ * NG (al x✝⁷ + al x✝⁵) (Z (ce x✝⁷ x✝⁵)) x.1 * (de c d x✝³ x✝¹ * NG (al x✝³ + al x✝¹) (Z (ce x✝³ x✝¹)) x.2) / ‖x.1 - x.2‖ = de a b x✝⁷ x✝⁵ * de c d x✝³ x✝¹ * (NG (al x✝⁷ + al x✝⁵) (Z (ce x✝⁷ x✝⁵)) x.1 * NG (al x✝³ + al x✝¹) (Z (ce x✝³ x✝¹)) x.2 / ‖x.1 - x.2‖)
 ring
lemma oT (a b) : HI (fun x => ∑ k, dor a k x*dor b k x/2) (t1 a b) := by
 refine (HI.sum _ fun p h => HI.sum _ fun q k => (KI (ap F h k) (Z (ce p q)) (Z (ze p)) (Z (ze q))).mul (de a b p q*(2*al p*al q))).to (fun x => ?_) ?_
 --> x : Space
 --> ⊢ ∑ k, dor a k x * dor b k x / 2 = ∑ i ∈ Finset.range 18, ∑ i_1 ∈ Finset.range 18, de a b i i_1 * (2 * al i * al i_1) * (NG (al i + al i_1) (Z (ce i i_1)) x * inner ℝ (x - Z (ze i)) (x - Z (ze i_1)))
 · simp only [dor,Finset.sum_mul_sum,Finset.sum_div]
   --> ⊢ ∑ x_1, ∑ x_2 ∈ Finset.range 18, ∑ i ∈ Finset.range 18, co a x_2 * G (al x_2) (Z (ze x_2)) x * (-2 * al x_2 * (x - Z (ze x_2)).ofLp x_1) * (co b i * G (al i) (Z (ze i)) x * (-2 * al i * (x - Z (ze i)).ofLp x_1)) / 2 = …
   rw [Finset.sum_comm]; refine Finset.sum_congr rfl fun p h => ?_
   --> p : ℕ;  h : p ∈ Finset.range 18
   --> ⊢ ∑ x_1, ∑ i ∈ Finset.range 18, co a p * G (al p) (Z (ze p)) x * (-2 * al p * (x - Z (ze p)).ofLp x_1) * … / 2 = ∑ i ∈ Finset.range 18, de a b p i * (2 * al p * al i) * (NG (al p + al i) (Z (ce p i)) x * inner ℝ (x - Z (ze p)) (x - Z (ze i)))
   rw [Finset.sum_comm]; refine Finset.sum_congr rfl fun q k => ?_
   --> q : ℕ;  k : q ∈ Finset.range 18
   --> ⊢ ∑ x_1, … * (co b q * G (al q) (Z (ze q)) x * (-2 * al q * (x - Z (ze q)).ofLp x_1)) / 2 = de a b p q * (2 * al p * al q) * (NG (al p + al q) (Z (ce p q)) x * inner ℝ (x - Z (ze p)) (x - Z (ze q)))
   rw [mul_mul_mul_comm (de a b p q),←pq F a b x h k]; simp [PiLp.inner_apply,Fin.sum_univ_three]; ring
 --> ⊢ t1 a b = ∑ i ∈ Finset.range 18, ∑ i_1 ∈ Finset.range 18, de a b i i_1 * (2 * al i * al i_1) * (3 / (2 * (al i + al i_1)) + inner ℝ (Z (ce i i_1) - Z (ze i)) (Z (ce i i_1) - Z (ze i_1)))
 · iterate 2 refine Finset.sum_congr rfl fun _ _ => ?_
   --> x✝² : x✝³ ∈ Finset.range 18;  x✝ : x✝¹ ∈ Finset.range 18
   --> ⊢ de a b x✝³ x✝¹ * (2 * al x✝³ * al x✝¹) * (3 / (2 * (al x✝³ + al x✝¹)) + (ce x✝³ x✝¹ - ze x✝³) * (ce x✝³ x✝¹ - ze x✝¹)) = de a b x✝³ x✝¹ * (2 * al x✝³ * al x✝¹) * (3 / (2 * (al x✝³ + al x✝¹)) + inner ℝ (Z (ce x✝³ x✝¹) - Z (ze x✝³)) (Z (ce x✝³ x✝¹) - Z (ze x✝¹)))
   congr 2; simp [Z,PiLp.inner_apply,Fin.sum_univ_three]; /-> ⊢ (ce x✝³ x✝¹ - ze x✝³) * (ce x✝³ x✝¹ - ze x✝¹) = (ce x✝³ x✝¹ - ze x✝¹) * (ce x✝³ x✝¹ - ze x✝³) -/ ring
end
def T (a : Fin 6 → ℕ) (x : X) := ∏ i, orb (a i) (x i)
lemma TS (a) : Sm (T a) := by unfold Sm T; /-> ⊢ ContDiff ℝ ↑⊤ fun x => ∏ i, orb (a i) (x i) -/ fun_prop
lemma TD (a i k x) : D (T a) i k x=dor (a i) k (x i)*∏ j, if j=i then 1 else orb (a j) (x j) := by
 have : HasFDerivAt (T a) _ x := HasFDerivAt.finset_prod (g:=fun j (x : X) => orb (a j) (x j)) (u:=.univ) fun j _ => ((orbS (a j)).differentiable (by simp) (x j)).hasFDerivAt.comp (g:=orb (a j)) (f:=fun x : X => x j) x (hasFDerivAt_apply (𝕜:=ℝ) j x)
 --> this : HasFDerivAt (T a) (∑ i, (∏ j ∈ Finset.univ.erase i, orb (a j) (x j)) • fderiv ℝ (orb (a i)) (x i) ∘SL ContinuousLinearMap.proj i) x
 rw [D,this.fderiv,ContinuousLinearMap.sum_apply,Finset.sum_eq_single i (fun j _ h => by simp [h]) (by simp)]
 --> ⊢ ((∏ j ∈ Finset.univ.erase i, orb (a j) (x j)) • fderiv ℝ (orb (a i)) (x i) ∘SL ContinuousLinearMap.proj i) (Pi.single i (EuclideanSpace.single k 1)) = …
 simp [orbD,Finset.prod_ite,Finset.filter_ne',mul_comm]
def Bf (f g : X → ℝ) (x : X) := (∑ i, ∑ k, D f i k x*D g i k x/2)+(V x-(-27.6704))*(f x*g x)
lemma TB (F : Facts) (a b t u) : HI (Bf (T fun i => ix a t i) (T fun i => ix b u i)) (el a b t u) := by
 have s (k : Fin 6) := oS F (ix a t k) (ix b u k)
 --> s : ∀ (k : Fin 6), HI (fun x => orb (ix a t ↑k) x * orb (ix b u ↑k) x) (s1 (ix a t ↑k) (ix b u ↑k))
 have h (a b) := (((oT F a b).add ((oV F a b (-1.4)).mul (-4))).add ((oV F a b 1.4).mul (-4))).to (b:=hh a b) (fun _ => rfl) (by unfold hh; /-> s : ∀ (k : Fin 6), HI (fun x => orb (ix a✝ t ↑k) x * orb (ix b✝ u ↑k) x) (s1 (ix a✝ t ↑k) (ix b✝ u ↑k))  ⊢ t1 a b - 4 * v1 a b (-1.4) - 4 * v1 a b 1.4 = t1 a b + -4 * v1 a b (-1.4) + -4 * v1 a b 1.4 -/ ring)
 --> h : ∀ (a b : ℕ), HI (fun x => ∑ k, dor a k x * dor b k x / 2 + -4 * (orb a x * orb b x / ‖x - Z (-1.4)‖) + -4 * (orb a x * orb b x / ‖x - Z 1.4‖)) (hh a b)
 refine (((P0 s).mul (40/7-(-27.6704))).add (HI.sum .univ fun (i : Fin 6) _ => (P1 s (h (ix a t i) (ix b u i)) i).add (HI.sum (Finset.univ.filter (·< i)) fun j l => P2 s (oW F (ix a t i) (ix b u i) (ix a t j) (ix b u j)) i j (Finset.mem_filter.1 l).2.ne))).to (fun x => ?_) ?_
 --> x : Fin 6 → Space  ⊢ (long)
 · simp only [Finset.sum_filter,Bf,TD]; simp [T,V,Fin.sum_univ_six,Fin.prod_univ_six,Fin.sum_univ_three]; ring
 --> ⊢ el a b t u = (40 / 7 - -27.6704) * ∏ k, s1 (ix a t ↑k) (ix b u ↑k) + ∑ i, ((hh (ix a t ↑i) (ix b u ↑i) * ∏ k, if k = i then 1 else s1 (ix a t ↑k) (ix b u ↑k)) + ∑ i_1 with i_1 < i, v2 (ix a t ↑i) (ix b u ↑i) (ix a t ↑i_1) (ix b u ↑i_1) * ∏ k, if k = i ∨ k = i_1 then 1 else s1 (ix a t ↑k) (ix b u ↑k))
 · simp only [el,Finset.sum_filter,Finset.sum_range,Finset.prod_range,Fin.val_inj,Fin.val_fin_lt]
lemma GL2 {p} (h : 0<p+p) (A) : MemLp (G p A) 2 ∧ ∀ k, MemLp (fun x => G p A x*(x-A) k) 2 := by
 refine ⟨(memLp_two_iff_integrable_sq (by unfold G; fun_prop)).2 (by simpa only [sq] using (OI h A A).1),fun k => (memLp_two_iff_integrable_sq (by unfold G; fun_prop)).2 ?_⟩
 --> k : Fin 3  ⊢ Integrable (fun x => (G p A x * (x - A).ofLp k) ^ 2) volume
 refine ((KI h ((p+p)⁻¹•(p•A+p•A)) A A).mul (ov p p ‖A-A‖)).1.mono' (by unfold G; fun_prop) (.of_forall fun x => ?_)
 --> x : Space
 --> ⊢ ‖(G p A x * (x - A).ofLp k) ^ 2‖ ≤ ov p p ‖A - A‖ * (NG (p + p) ((p + p)⁻¹ • (p • A + p • A)) x * inner ℝ (x - A) (x - A))
 rw [←mul_assoc,←GG h,real_inner_self_eq_norm_sq,norm_of_nonneg (sq_nonneg _),mul_pow,←sq,EuclideanSpace.real_norm_sq_eq]
 --> ⊢ G p A x ^ 2 * (x - A).ofLp k ^ 2 ≤ G p A x ^ 2 * ∑ i, (x - A).ofLp i ^ 2
 exact mul_le_mul_of_nonneg_left (Finset.single_le_sum (f:=fun k => (x-A) k^2) (fun _ _ => sq_nonneg _) (Finset.mem_univ k)) (sq_nonneg _)
lemma TL (F : Facts) (a) : MemLp (T a) 2 ∧ ∀ i k, MemLp (D (T a) i k) 2 := by
 have s (k) := oS F (a k) (a k)
 --> s : ∀ (k : Fin 6), HI (fun x => orb (a k) x * orb (a k) x) (s1 (a k) (a k))
 refine ⟨(memLp_two_iff_integrable_sq (TS a).continuous.aestronglyMeasurable).2 (by simpa only [T,sq,Finset.prod_mul_distrib] using (P0 s).1),fun i k => (memLp_two_iff_integrable_sq (Dc (TS a) i k).aestronglyMeasurable).2 ?_⟩
 --> i : Fin 6;  k : Fin 3  ⊢ Integrable (fun x => D (T a) i k x ^ 2) volume
 have : MemLp (dor (a i) k) 2 := memLp_finset_sum _ fun p h => (((GL2 (ap F h h) (Z (ze p))).2 k).const_mul (-2*al p*co (a i) p)).ae_eq (.of_forall fun x => by ring)
 refine ((P1 s ⟨this.integrable_sq,rfl⟩ i).to (fun x => ?_) rfl).1
 --> x : X
 --> ⊢ D (T a) i k x ^ 2 = dor (a i) k (x i) ^ 2 * ∏ k, if k = i then 1 else orb (a k) (x k) * orb (a k) (x k)
 rw [TD,mul_pow,←Finset.prod_pow]; /-> ⊢ dor (a i) k (x i) ^ 2 * ∏ x_1, (if x_1 = i then 1 else orb (a x_1) (x x_1)) ^ 2 = … -/ simp only [ite_pow,one_pow,←sq]
def Ps (s : ℕ) (x : X) := ∑ t ∈ Finset.range 72, sg t*T (fun i => ix s t i) x
lemma PS (s) : Sm (Ps s) := ContDiff.sum fun _ _ => contDiff_const.mul (TS _)
lemma PD (s i k) : D (Ps s) i k=fun x => ∑ t ∈ Finset.range 72, sg t*D (T fun i => ix s t i) i k x := by
 ext x
 --> x : X  ⊢ D (Ps s) i k x = ∑ t ∈ Finset.range 72, sg t * D (T fun i => ix s t ↑i) i k x
 have : HasFDerivAt (Ps s) _ x := HasFDerivAt.fun_sum (u:=Finset.range 72) fun t _ => ((TS fun i => ix s t i).differentiable (by simp) x).hasFDerivAt.const_mul (sg t)
 --> this : HasFDerivAt (Ps s) (∑ i ∈ Finset.range 72, sg i • fderiv ℝ (T fun i_1 => ix s i ↑i_1) x) x
 simp [D,this.fderiv]
lemma PL (F : Facts) (s) : MemLp (Ps s) 2 ∧ ∀ i k, MemLp (D (Ps s) i k) 2 :=
 ⟨memLp_finset_sum _ fun _ _ => (TL F _).1.const_mul _,fun i k => by rw [PD]; /-> ⊢ MemLp (fun x => ∑ t ∈ Finset.range 72, sg t * D (T fun i => ix s t ↑i) i k x) 2 volume -/ exact memLp_finset_sum _ fun _ _ => ((TL F _).2 i k).const_mul _⟩
lemma PB (F : Facts) (a b) : HI (Bf (Ps a) (Ps b)) (mm a b) := by
 refine (HI.sum (.range 72) fun t _ => HI.sum (.range 72) fun u _ => (TB F a b t u).mul (sg t*sg u)).to (fun x => ?_) rfl
 --> x : X
 --> ⊢ Bf (Ps a) (Ps b) x = ∑ i ∈ Finset.range 72, ∑ i_1 ∈ Finset.range 72, sg i * sg i_1 * Bf (T fun i_2 => ix a i ↑i_2) (T fun i => ix b i_1 ↑i) x
 simp only [Bf,PD,Ps,Finset.sum_mul_sum,Fin.sum_univ_six,Fin.sum_univ_three]
 simp only [Finset.mul_sum,Finset.sum_div,←Finset.sum_add_distrib]
 iterate 2 refine Finset.sum_congr rfl fun _ _ => ?_
 --> x✝² : x✝³ ∈ Finset.range 72;  x✝ : x✝¹ ∈ Finset.range 72  ⊢ (long)
 ring
def dt (a : ℕ) (x y z : Space) := orb 0 x*(orb 1 y*orb a z-orb a y*orb 1 z)-orb 1 x*(orb 0 y*orb a z-orb a y*orb 0 z)+orb a x*(orb 0 y*orb 1 z-orb 1 y*orb 0 z)
lemma Pe (s x) : Ps s x=dt (2+2*s) (x 0) (x 1) (x 2)*dt (2+2*s+1) (x 3) (x 4) (x 5)+dt (2+2*s+1) (x 0) (x 1) (x 2)*dt (2+2*s) (x 3) (x 4) (x 5) := by
 simp only [Ps,T,Fin.prod_univ_six,Finset.sum_range_succ]; simp [ix,pe,sg,dt]; ring
lemma orbi {x y : Space} (h : ∀ z, ‖x-Z z‖^2=‖y-Z z‖^2) (a) : orb a x=orb a y := by simp only [orb,G,h]
lemma rot (t x z) : ‖rotateAboutZ t x-Z z‖^2=‖x-Z z‖^2 := by
 simp [EuclideanSpace.real_norm_sq_eq,Fin.sum_univ_three,Z,rotateAboutZ]; linear_combination (x 0^2+x 1^2)*sin_sq_add_cos_sq t
lemma mir (x : Space) (z) : ‖!₂[x 0,-x 1,x 2]-Z z‖^2=‖x-Z z‖^2 := by simp [EuclideanSpace.real_norm_sq_eq,Fin.sum_univ_three,Z]
lemma orbn (a x) : orb a (-x)=(-1)^a*orb a x := by
 have this (p z) : G p (Z z) (-x)=G p (Z (-z)) x := by
  unfold G; congr 2; simp [EuclideanSpace.real_norm_sq_eq,Fin.sum_univ_three,Z]; /-> ⊢ (-x.ofLp 2 - z) ^ 2 = (x.ofLp 2 + z) ^ 2 -/ ring
 rcases neg_one_pow_eq_or ℝ a with h|h <;> simp [orb,this,Finset.sum_range_succ,co,al,ze,h] <;> ring
lemma PP (s) : Pauli 3 (Ps s) := by
 intro i j n h x
 --> i j : Fin 6;  n : i ≠ j;  h : ↑i < 3 ↔ ↑j < 3;  x : Fin 6 → Space
 --> ⊢ Ps s (x ∘ ⇑(Equiv.swap i j)) = -Ps s x
 fin_cases i <;> fin_cases j <;> simp at n h <;> simp [Pe,Equiv.swap_apply_def] <;> unfold dt <;> ring
lemma PF (s) : PureSpin 3 (Ps s) := by
 intro j h x
 --> j : Fin 6;  h : 3 ≤ ↑j;  x : Fin 6 → Space  ⊢ Ps s x = ∑ i with ↑i < 3, Ps s (x ∘ ⇑(Equiv.swap i j))
 rw [Finset.sum_filter,Fin.sum_univ_six]
 --> ⊢ Ps s x = (((((if ↑0 < 3 then Ps s (x ∘ ⇑(Equiv.swap 0 j)) else 0) + if ↑1 < 3 then Ps s (x ∘ ⇑(Equiv.swap 1 j)) else 0) + if ↑2 < 3 then Ps s (x ∘ ⇑(Equiv.swap 2 j)) else 0) + if ↑3 < 3 then Ps s (x ∘ ⇑(Equiv.swap 3 j)) else 0) + if ↑4 < 3 then Ps s (x ∘ ⇑(Equiv.swap 4 j)) else 0) + if ↑5 < 3 then Ps s (x ∘ ⇑(Equiv.swap 5 j)) else 0
 fin_cases j <;> simp at h <;> simp [Pe,Equiv.swap_apply_def] <;> unfold dt <;> ring
def ch (x : X) := smoothTransition (2-∑ i, ‖x i‖^2)
lemma chS : Sm ch := smoothTransition.contDiff.comp (contDiff_const.sub (ContDiff.sum fun i _ => (contDiff_apply ℝ Space i).norm_sq ℝ))
lemma chC : HasCompactSupport ch := by
 refine .intro (isCompact_closedBall 0 2) fun x h => smoothTransition.zero_of_nonpos ?_
 contrapose! h
 rw [mem_closedBall_zero_iff,pi_norm_le_iff_of_nonneg (by norm_num)]; intro i
 nlinarith [Finset.single_le_sum (f:=fun i => ‖x i‖^2) (fun _ _ => sq_nonneg _) (Finset.mem_univ i)]
def Q (e : ℝ) (s : ℕ) (x : X) := ch (e•x)*Ps s x
lemma QS (e s) : Sm (Q e s) := (chS.comp (contDiff_const_smul e)).mul (PS s)
lemma QD (e s i k x) : D (Q e s) i k x=ch (e•x)*D (Ps s) i k x+e*D ch i k (e•x)*Ps s x := by
 have : HasFDerivAt (Q e s) _ x := ((chS.differentiable (by simp) (e•x)).hasFDerivAt.comp x ((hasFDerivAt_id (𝕜:=ℝ) x).const_smul e)).mul ((PS s).differentiable (by simp) x).hasFDerivAt
 --> this : HasFDerivAt (Q e s) ((ch ∘ HSMul.hSMul e) x • fderiv ℝ (Ps s) x + Ps s x • fderiv ℝ ch (e • x) ∘SL (e • ContinuousLinearMap.id ℝ X)) x
 simp [D,this.fderiv]; /-> ⊢ Ps s x * (e * (fderiv ℝ ch (e • x)) (Pi.single i (EuclideanSpace.single k 1))) = e * (fderiv ℝ ch (e • x)) (Pi.single i (EuclideanSpace.single k 1)) * Ps s x -/ ring
def CI (f : ℝ → X → ℝ) := ∃ v : ℝ → ℝ, Continuous v ∧ ∀ e, HI (f e) (v e)
lemma ci {a b f : X → ℝ} (ca : Continuous a) (cb : Continuous b) (s : HasCompactSupport a) (h : Integrable f) : CI fun e x => a (e•x)*b (e•x)*f x := by
 obtain ⟨C,k⟩ := (ca.mul cb).bounded_above_of_compact_support s.mul_right
 --> C : ℝ;  k : ∀ (x : X), ‖(a * b) x‖ ≤ C
 have i (e : ℝ) : Integrable fun x => a (e•x)*b (e•x)*f x := h.bdd_mul (Continuous.aestronglyMeasurable (by fun_prop)) (.of_forall fun x => k (e•x))
 exact ⟨_,continuous_of_dominated (fun e => (i e).1) (fun e => .of_forall fun x => by rw [norm_mul]; exact mul_le_mul_of_nonneg_right (k (e•x)) (norm_nonneg _)) (h.norm.const_mul C) (.of_forall fun x => by fun_prop),fun e => hi (i e)⟩
lemma QB (F : Facts) (a b) : ∃ v : ℝ → ℝ, Continuous v ∧ v 0=mm a b ∧ ∀ e, HI (Bf (Q e a) (Q e b)) (v e) := by
 have c := chS.continuous; have d := Dc chS; have A := PL F a; have B := PL F b
 --> c : Continuous ch;  d : ∀ (i : Fin 6) (k : Fin 3), Continuous (D ch i k)
 --> A : MemLp (Ps a) 2 volume ∧ ∀ (i : Fin 6) (k : Fin 3), MemLp (D (Ps a) i k) 2 volume
 --> B : MemLp (Ps b) 2 volume ∧ ∀ (i : Fin 6) (k : Fin 3), MemLp (D (Ps b) i k) 2 volume
 obtain ⟨p,cp,hp⟩ := ci c c chC (PB F a b).1
 --> p : ℝ → ℝ;  cp : Continuous p
 --> hp : ∀ (e : ℝ), HI ((fun e x => ch (e • x) * ch (e • x) * Bf (Ps a) (Ps b) x) e) (p e)
 choose q cq hq using fun i k => ci c (d i k) chC ((A.1.integrable_mul (B.2 i k)).add ((A.2 i k).integrable_mul B.1))
 --> q : Fin 6 → Fin 3 → ℝ → ℝ;  cq : ∀ (i : Fin 6) (k : Fin 3), Continuous (q i k)
 --> hq : ∀ (i : Fin 6) (k : Fin 3) (e : ℝ), HI ((fun e x => ch (e • x) * D ch i k (e • x) * (Ps a * D (Ps b) i k + D (Ps a) i k * Ps b) x) e) (q i k e)
 choose r cr hr using fun i k => ci (d i k) (d i k) (Ds chC i k) (A.1.integrable_mul B.1)
 --> r : Fin 6 → Fin 3 → ℝ → ℝ;  cr : ∀ (i : Fin 6) (k : Fin 3), Continuous (r i k)
 --> hr : ∀ (i : Fin 6) (k : Fin 3) (e : ℝ), HI ((fun e x => D ch i k (e • x) * D ch i k (e • x) * (Ps a * Ps b) x) e) (r i k e)
 have H (e) := ((hp e).add (HI.sum .univ fun i _ => HI.sum .univ fun k _ => ((hq i k e).mul (e/2)).add ((hr i k e).mul (e^2/2)))).to (g:=Bf (Q e a) (Q e b)) (fun x => by simp only [Bf,QD,Q,Fin.sum_univ_six,Fin.sum_univ_three,Pi.add_apply,Pi.mul_apply]; ring) rfl
 --> H : ∀ (e : ℝ), HI (Bf (Q e a) (Q e b)) (p e + ∑ i, ∑ i_1, (e / 2 * q i i_1 e + e ^ 2 / 2 * r i i_1 e))
 refine ⟨_,?_,?_,H⟩
 --> ⊢ Continuous fun e => p e + ∑ i, ∑ i_1, (e / 2 * q i i_1 e + e ^ 2 / 2 * r i i_1 e)
 · fun_prop
 --> ⊢ p 0 + ∑ i, ∑ i_1, (0 / 2 * q i i_1 0 + 0 ^ 2 / 2 * r i i_1 0) = mm a b
 have this (s) : Q 0 s=Ps s := by ext x; /-> x : X  ⊢ Q 0 s x = Ps s x -/ simp [Q,ch,smoothTransition.one_of_one_le]
 rw [←(H 0).2,this,this,(PB F a b).2]
def R (e a b : ℝ) (x : X) := a*Q e 0 x+b*Q e 1 x
lemma RA (e a b) : states.Allowed (R e a b) := by
 have z : Z 0=0 := by ext i; /-> i : Fin 3  ⊢ (Z 0).ofLp i = WithLp.ofLp 0 i -/ fin_cases i <;> rfl
 have inv (g : Space → Space) (h : ∀ x z, ‖g x-Z z‖^2=‖x-Z z‖^2) (x) : R e a b (g∘x)=R e a b x := by
  have n := fun x => h x 0
  --> n : ∀ (x : Space), ‖g x - Z 0‖ ^ 2 = ‖x - Z 0‖ ^ 2
  simp only [z,sub_zero] at n
  --> n : ∀ (x : Space), ‖g x‖ ^ 2 = ‖x‖ ^ 2
  simp only [R,Q,ch,Ps,T,Pi.smul_apply,norm_smul,mul_pow,Function.comp,n,fun x => orbi (h x)]
 have p (x : X) (s : Equiv.Perm (Fin 6)) : ch (e•(x∘s))=ch (e•x) := by
  unfold ch; congr 2; /-> ⊢ ∑ i, ‖(e • x ∘ ⇑s) i‖ ^ 2 = ∑ i, ‖(e • x) i‖ ^ 2 -/ exact Equiv.sum_comp s fun i => ‖e•x i‖^2
 refine ⟨fun i j n h x => ?_,fun j h x => ?_,fun t x => ?_,fun x => ?_,fun x => ?_⟩
 --> i j : Fin 6;  n : i ≠ j;  h : ↑i < 3 ↔ ↑j < 3;  x : Fin 6 → Space
 --> ⊢ R e a b (x ∘ ⇑(Equiv.swap i j)) = -R e a b x
 · simp only [R,Q,p,PP _ i j n h x]; /-> ⊢ a * (ch (e • x) * -Ps 0 x) + b * (ch (e • x) * -Ps 1 x) = -(a * (ch (e • x) * Ps 0 x) + b * (ch (e • x) * Ps 1 x)) -/ ring
 --> j : Fin 6;  h : 3 ≤ ↑j;  x : Fin 6 → Space
 --> ⊢ R e a b x = ∑ i with ↑i < 3, R e a b (x ∘ ⇑(Equiv.swap i j))
 · simp only [R,Q,p,Finset.sum_add_distrib,←Finset.mul_sum,←PF _ j h x]
 --> t : ℝ;  x : Fin 6 → Space
 --> ⊢ R e a b (rotateAboutZ t ∘ x) + R e a b (rotateAboutZ (-t) ∘ x) = 2 * cos (↑0 * t) * R e a b x
 · simp [inv _ (rot _),two_mul]
 --> x : Fin 6 → Space  ⊢ R e a b ((fun r => !₂[r.ofLp 0, -r.ofLp 1, r.ofLp 2]) ∘ x) = 1 * R e a b x
 · rw [inv _ mir,one_mul]
 --> x : Fin 6 → Space  ⊢ R e a b ((fun r => -r) ∘ x) = -1 * R e a b x
 · simp only [R,Q,ch,Pe,dt,Function.comp,orbn,Pi.smul_apply,smul_neg,norm_neg]; ring
lemma upper (F : Facts) : ∃ ψ : Fin 2 → X → ℝ, ∀ c : Fin 2 → ℝ, ∑ a, c a^2=1 → states.IsState (∑ a, c a•ψ a) ∧ states.energy (∑ a, c a•ψ a) ≤  -27.6704 := by
 obtain ⟨p,cp,p0,hp⟩ := QB F 0 0
 --> p : ℝ → ℝ;  cp : Continuous p;  p0 : p 0 = mm 0 0;  hp : ∀ (e : ℝ), HI (Bf (Q e 0) (Q e 0)) (p e)
 obtain ⟨q,cq,q0,hq⟩ := QB F 0 1
 --> q : ℝ → ℝ;  cq : Continuous q;  q0 : q 0 = mm 0 1;  hq : ∀ (e : ℝ), HI (Bf (Q e 0) (Q e 1)) (q e)
 obtain ⟨r,cr,r0,hr⟩ := QB F 1 1
 --> r : ℝ → ℝ;  cr : Continuous r;  r0 : r 0 = mm 1 1;  hr : ∀ (e : ℝ), HI (Bf (Q e 1) (Q e 1)) (r e)
 have m := F.2.2.2.2.2.2.2.2.1
 --> m : mm 0 0 < 0 ∧ mm 0 1 ^ 2 < mm 0 0 * mm 1 1
 rw [←p0,←q0,←r0] at m
 --> m : p 0 < 0 ∧ q 0 ^ 2 < p 0 * r 0
 obtain ⟨e,e0,m1,m2⟩ : ∃ e>0, p e<0 ∧ q e^2<p e*r e := ((cp.continuousAt.eventually_lt continuousAt_const m.1).and ((cq.pow 2).continuousAt.eventually_lt (cp.mul cr).continuousAt m.2)).exists_gt
 have C (s) : HasCompactSupport (Q e s) := (chC.comp_smul e0.ne').mul_right
 have S (a b) : Sm (R e a b) := (contDiff_const.mul (QS e 0)).add (contDiff_const.mul (QS e 1))
 have B (a b) := ((((hp e).mul (a^2)).add ((hq e).mul (2*a*b))).add ((hr e).mul (b^2))).to (g:=Bf (R e a b) (R e a b)) (fun x => by
  --> a b : ℝ;  x : X
  --> ⊢ Bf (R e a b) (R e a b) x = a ^ 2 * Bf (Q e 0) (Q e 0) x + 2 * a * b * Bf (Q e 0) (Q e 1) x + b ^ 2 * Bf (Q e 1) (Q e 1) x
  have d (s) := ((QS e s).differentiable (by simp) x).hasFDerivAt
  --> d : ∀ (s : ℕ), HasFDerivAt (Q e s) (fderiv ℝ (Q e s) x) x
  have : HasFDerivAt (R e a b) _ x := ((d 0).const_mul a).add ((d 1).const_mul b)
  --> this : HasFDerivAt (R e a b) (a • fderiv ℝ (Q e 0) x + b • fderiv ℝ (Q e 1) x) x
  simp [Bf,D,this.fderiv,R,Fin.sum_univ_six,Fin.sum_univ_three]; ring) rfl
 --> B : ∀ (a b : ℝ), HI (Bf (R e a b) (R e a b)) (a ^ 2 * p e + 2 * a * b * q e + b ^ 2 * r e)
 have neg (a b : ℝ) (h : a≠0 ∨ b≠0) : a^2*p e+2*a*b*q e+b^2*r e<0 := by
  by_cases k : b=0
  --> k : b = 0
  · subst k; have : 0<a^2 := sq_pos_of_ne_zero (by simpa using h)
    --> h : a ≠ 0 ∨ 0 ≠ 0  ⊢ a ^ 2 * p e + 2 * a * 0 * q e + 0 ^ 2 * r e < 0
    nlinarith
  --> k : ¬b = 0
  · by_contra! n
    --> n : 0 ≤ a ^ 2 * p e + 2 * a * b * q e + b ^ 2 * r e  ⊢ False
    nlinarith [mul_nonneg n (neg_pos.2 m1).le,sq_nonneg (a*p e+b*q e),mul_pos (sq_pos_of_ne_zero k) (sub_pos.2 m2)]
 have this (s t) : ∃ v, HI (fun x => Q e s x*Q e t x) v := ⟨_,hi (((QS e s).mul (QS e t)).continuous.integrable_of_hasCompactSupport (C s).mul_right)⟩
 choose g hg using this
 --> g : ℕ → ℕ → ℝ;  hg : ∀ (s t : ℕ), HI (fun x => Q e s x * Q e t x) (g s t)
 have N (a b) := ((((hg 0 0).mul (a^2)).add ((hg 0 1).mul (2*a*b))).add ((hg 1 1).mul (b^2))).to (g:=fun x => R e a b x^2) (fun x => by unfold R; ring) rfl
 --> N : ∀ (a b : ℝ), HI (fun x => R e a b x ^ 2) (a ^ 2 * g 0 0 + 2 * a * b * g 0 1 + b ^ 2 * g 1 1)
 have pos (a b : ℝ) (h : a≠0 ∨ b≠0) : 0<a^2*g 0 0+2*a*b*g 0 1+b^2*g 1 1 := by
  obtain ⟨x,k⟩ : ∃ x, R e a b x≠0 := by
   by_contra! k
   --> k : ∀ (x : X), R e a b x = 0  ⊢ False
   have := neg a b h
   --> this : a ^ 2 * p e + 2 * a * b * q e + b ^ 2 * r e < 0
   rw [←(B a b).2,funext k] at this; /-> this : ∫ (x : X), Bf (fun x => 0) (fun x => 0) x < 0 -/ simp [Bf,D] at this
  rw [←(N a b).2]
  --> ⊢ 0 < ∫ (x : X), (fun x => R e a b x ^ 2) x
  exact integral_pos_of_integrable_nonneg_nonzero (x:=x) ((S a b).continuous.pow 2) (N a b).1 (fun _ => sq_nonneg _) (pow_ne_zero 2 k)
 have un {t : ℝ} (h : 0<t) : ∃ u : ℝ, u^2*t=1 := ⟨√t⁻¹,by rw [sq_sqrt (by positivity)]; /-> t : ℝ;  h : 0 < t  ⊢ t⁻¹ * t = 1 -/ field_simp⟩
 obtain ⟨u,hu⟩ := un (pos 1 0 (by simp))
 --> u : ℝ;  hu : u ^ 2 * (1 ^ 2 * g 0 0 + 2 * 1 * 0 * g 0 1 + 0 ^ 2 * g 1 1) = 1
 obtain ⟨v,hv⟩ := un (pos (-g 0 1) (g 0 0) (.inr fun h => by simp [h] at hu))
 --> v : ℝ;  hv : v ^ 2 * ((-g 0 1) ^ 2 * g 0 0 + 2 * -g 0 1 * g 0 0 * g 0 1 + g 0 0 ^ 2 * g 1 1) = 1
 refine ⟨![R e u 0,R e (-v*g 0 1) (v*g 0 0)],fun c hc => ?_⟩
 --> c : Fin 2 → ℝ;  hc : ∑ a, c a ^ 2 = 1
 --> ⊢ states.IsState (∑ a, c a • ![R e u 0, R e (-v * g 0 1) (v * g 0 0)] a) ∧ states.energy (∑ a, c a • ![R e u 0, R e (-v * g 0 1) (v * g 0 0)] a) ≤ -27.6704
 rw [Fin.sum_univ_two] at hc
 --> hc : c 0 ^ 2 + c 1 ^ 2 = 1
 let a := c 0*u-c 1*v*g 0 1; let b := c 1*v*g 0 0
 rw [show ∑ i, c i•![R e u 0,R e (-v*g 0 1) (v*g 0 0)] i=R e a b by ext x; simp [R,a,b]; /-> x : X  ⊢ c 0 * (u * Q e 0 x) + c 1 * (-(v * g 0 1 * Q e 0 x) + v * g 0 0 * Q e 1 x) = (c 0 * u - c 1 * v * g 0 1) * Q e 0 x + c 1 * v * g 0 0 * Q e 1 x -/ ring]
 --> ⊢ states.IsState (R e a b) ∧ states.energy (R e a b) ≤ -27.6704
 have n : a^2*g 0 0+2*a*b*g 0 1+b^2*g 1 1=1 := by simp only [a,b]; /-> ⊢ (c 0 * u - c 1 * v * g 0 1) ^ 2 * g 0 0 + 2 * (c 0 * u - c 1 * v * g 0 1) * (c 1 * v * g 0 0) * g 0 1 + (c 1 * v * g 0 0) ^ 2 * g 1 1 = 1 -/ linear_combination hc+c 0^2*hu+c 1^2*hv
 refine ⟨⟨S a b,HasCompactSupport.add (f:=fun x => a*Q e 0 x) (C 0).mul_left (C 1).mul_left,RA e a b,(N a b).2.trans n⟩,?_⟩
 --> ⊢ states.energy (R e a b) ≤ -27.6704
 rw [en]
 --> ⊢ ∫ (x : X), ∑ i, ∑ k, D (R e a b) i k x ^ 2 / 2 + V x * R e a b x ^ 2 ≤ -27.6704
 refine (((B a b).add ((N a b).mul (-27.6704))).to (fun x => by simp only [Bf,sq]; ring) rfl).2.trans_le ?_
 --> ⊢ a ^ 2 * p e + 2 * a * b * q e + b ^ 2 * r e + -27.6704 * (a ^ 2 * g 0 0 + 2 * a * b * g 0 1 + b ^ 2 * g 1 1) ≤ -27.6704
 rw [n]; /-> ⊢ a ^ 2 * p e + 2 * a * b * q e + b ^ 2 * r e + -27.6704 * 1 ≤ -27.6704 -/ linarith [neg a b (by by_contra! h; /-> h : a = 0 ∧ b = 0  ⊢ False -/ simp [h.1,h.2] at n)]
end
theorem main : Facts → Claim (-40.9013) ∧ ¬Claim (-27.670399) := by
 intro F
 --> F : Facts
 have l (E : ℝ) (h : ∃ ψ : Fin 2 → X → ℝ, ∀ c : Fin 2 → ℝ, ∑ a, c a^2=1 → states.IsState (∑ a, c a•ψ a) ∧ states.energy (∑ a, c a•ψ a) ≤ E) : -40.9013 ≤ E := by
  obtain ⟨f,h⟩ := h
  --> f : Fin 2 → X → ℝ
  --> h : ∀ (c : Fin 2 → ℝ), ∑ a, c a ^ 2 = 1 → states.IsState (∑ a, c a • f a) ∧ states.energy (∑ a, c a • f a) ≤ E
  have k := h ![1,0] (by simp)
  --> k : states.IsState (∑ a, ![1, 0] a • f a) ∧ states.energy (∑ a, ![1, 0] a • f a) ≤ E
  exact F.2.2.2.2.2.2.1.trans ((lower F k.1).trans k.2)
 have u : quantity ≤  -27.6704 := csInf_le ⟨_,l⟩ (upper F)
 exact ⟨le_csInf ⟨_,upper F⟩ l,by unfold Claim; /-> ⊢ ¬-27.670399 ≤ quantity -/ linarith⟩
```
